# HeSi¹³⁺: spin contact: bounds proved in Lean

## Problem

I want rigorous lower and upper bounds on the Fermi contact spin density in the lowest state of HeSi¹³⁺ with its nuclei 0.7 bohr apart, among the states with 2 of the 3 spins up. That is the density of spin-up electrons less that of spin-down electrons at the silicon nucleus at (0, 0, -0.087), in bohr⁻³. The Hamiltonian is the nonrelativistic Coulomb one, with fixed point nuclei, whose positions the Lean file below gives in bohr. If the lowest level is degenerate, I want the least value over its real wave functions.

## Result

The exact value is between -1458.61 and 3685.67.

## The claim in Lean 4

```lean
import Mathlib

open MeasureTheory

abbrev Space := EuclideanSpace ℝ (Fin 3)

/-- `N` quantum particles: their masses, their potential energy, and a condition on their wave function. -/
structure Particles (N : ℕ) where
  mass : Fin N → ℝ
  potential : (Fin N → Space) → ℝ
  Allowed : ((Fin N → Space) → ℝ) → Prop

def Particles.IsState {N : ℕ} (S : Particles N) (ψ : (Fin N → Space) → ℝ) : Prop :=
  ContDiff ℝ (⊤ : ℕ∞) ψ ∧ HasCompactSupport ψ ∧ S.Allowed ψ ∧ ∫ x, ψ x ^ 2 = 1

noncomputable def kinetic {N : ℕ} (mass : Fin N → ℝ) (ψ : (Fin N → Space) → ℝ)
    (x : Fin N → Space) : ℝ :=
  ∑ i, ∑ k, fderiv ℝ ψ x (Pi.single i (EuclideanSpace.single k 1)) ^ 2 / (2 * mass i)

noncomputable def Particles.energy {N : ℕ} (S : Particles N) (ψ : (Fin N → Space) → ℝ) : ℝ :=
  ∫ x, (kinetic S.mass ψ x + S.potential x * ψ x ^ 2)

noncomputable def Particles.groundEnergy {N : ℕ} (S : Particles N) : ℝ :=
  sInf (S.energy '' {ψ | S.IsState ψ})

/-- The Pauli principle for electrons, of which the first `up` have spin up and the rest spin down. -/
def Pauli {N : ℕ} (up : ℕ) (ψ : (Fin N → Space) → ℝ) : Prop :=
  ∀ i j : Fin N, i ≠ j → (i.val < up ↔ j.val < up) → ∀ x, ψ (x ∘ Equiv.swap i j) = -ψ x

/-- The Coulomb energy of electrons at `x`, among nuclei given as (charge, position). -/
noncomputable def coulomb {N : ℕ} (nuclei : List (ℝ × Space)) (x : Fin N → Space) : ℝ :=
  ∑ i, ((∑ j ∈ Finset.Iio i, 1 / ‖x i - x j‖) - (nuclei.map fun n => n.1 / ‖x i - n.2‖).sum)

/-- The Coulomb repulsion of the nuclei, with each pair counted once. -/
noncomputable def nuclearRepulsion : List (ℝ × Space) → ℝ
  | [] => 0
  | n :: rest => (rest.map fun m => n.1 * m.1 / ‖n.2 - m.2‖).sum + nuclearRepulsion rest

/-- `N` electrons, `up` of them with spin up, among fixed nuclei. -/
noncomputable def molecule (N up : ℕ) (nuclei : List (ℝ × Space)) : Particles N where
  mass _ := 1
  potential x := coulomb nuclei x + nuclearRepulsion nuclei
  Allowed := Pauli up

/-- The same particles, with a further condition on their wave function. -/
def Particles.restrict {N : ℕ} (S : Particles N) (P : ((Fin N → Space) → ℝ) → Prop) : Particles N :=
  { S with Allowed := fun ψ => S.Allowed ψ ∧ P ψ }

/-- The same particles, with `V` added to their potential energy. -/
def Particles.perturb {N : ℕ} (S : Particles N) (V : (Fin N → Space) → ℝ) : Particles N :=
  { S with potential := fun x => S.potential x + V x }

/-- The energy levels, by the min-max principle. They are counted from 0, with multiplicity. -/
noncomputable def Particles.level {N : ℕ} (S : Particles N) (k : ℕ) : ℝ :=
  sInf {E | ∃ ψ : Fin (k + 1) → (Fin N → Space) → ℝ, ∀ c : Fin (k + 1) → ℝ, ∑ a, c a ^ 2 = 1 →
    S.IsState (∑ a, c a • ψ a) ∧ S.energy (∑ a, c a • ψ a) ≤ E}

noncomputable def mean {N : ℕ} (f ψ : (Fin N → Space) → ℝ) : ℝ :=
  ∫ x, f x * ψ x ^ 2

/-- The value of `A` in the ground state, or its least value if there are several: the lower limit of
`A ψ` as the energy of `ψ` tends to the lowest. -/
noncomputable def Particles.groundValue {N : ℕ} (S : Particles N) (A : ((Fin N → Space) → ℝ) → ℝ) : ℝ :=
  sSup {a | ∃ ε > 0, ∀ ψ, S.IsState ψ → S.energy ψ ≤ S.groundEnergy + ε → a ≤ A ψ}

/-- The ground state's mean of a singular function, given as the limit of `f a` as `a` falls to 0. -/
noncomputable def Particles.singularMean {N : ℕ} (S : Particles N)
    (f : ℝ → (Fin N → Space) → ℝ) : ℝ :=
  Filter.liminf (fun a => S.groundValue (mean (f a))) (nhdsWithin 0 (Set.Ioi 0))

/-- As `a` falls to 0, `spike a ‖y‖` tends to Dirac's delta function in three dimensions. -/
noncomputable def spike (a r : ℝ) : ℝ :=
  3 * a ^ 2 / (4 * Real.pi * Real.sqrt (r ^ 2 + a ^ 2) ^ 5)

/-- The sum of `g` over the electrons with spin up, less its sum over those with spin down. -/
noncomputable def spinSum {N : ℕ} (up : ℕ) (g : Space → ℝ) (x : Fin N → Space) : ℝ :=
  ∑ i : Fin N, if i.val < up then g (x i) else -g (x i)

noncomputable def nuclei : List (ℝ × Space) :=
  [(14, !₂[0, 0, -0.087]), (2, !₂[0, 0, 0.613])]

noncomputable def quantity : ℝ :=
  (molecule 3 2 nuclei).singularMean fun a => spinSum 2 fun y => spike a ‖y - !₂[0, 0, -0.087]‖

def Claim (bound : ℝ) : Prop :=
  bound ≤ quantity
```

## Numerical facts

These assertions were checked in ball arithmetic. The proof assumes them, as the proposition `Facts` about exact real numbers, with their definitions in the namespace `Numerics`. A body of `...` stands for an array in the certificate.

```python
bits = 256
@table(70,70)
def bi(i: Nat, k: Nat) -> Real:
    return choose(i,k)
def low(k: Nat, x: Real) -> Real:
    return x if k == 0 else min(0,x)
@table(23)
def c0(i: Nat) -> Real:
    return 15917500001/5000000000 if i == 0 else -31811354889/5000000000 if i == 1 else 268343240801/1250000000 if i == 2 else -2431405285943/156250000 if i == 3 else 54101581661713/78125000 if i == 4 else -171739374032119/9765625 if i == 5 else 2776323456804834/9765625 if i == 6 else -30761396414521504/9765625 if i == 7 else 245291888994214112/9765625 if i == 8 else -1455817800292198656/9765625 if i == 9 else 6585276622813274624/9765625 if i == 10 else -23085082015865387008/9765625 if i == 11 else 12685705633118961664/1953125 if i == 12 else -137523528900359585792/9765625 if i == 13 else 235908811628553043968/9765625 if i == 14 else -319651597224855994368/9765625 if i == 15 else 339916857490502844416/9765625 if i == 16 else -280147643337449406464/9765625 if i == 17 else 175210881688633606144/9765625 if i == 18 else -80330321565692461056/9765625 if i == 19 else 25451950225502502912/9765625 if i == 20 else -4978296655070625792/9765625 if i == 21 else 452839988522909696/9765625 if i == 22 else 0
assert all(0 <= sum(low(k,sum(c0(i)*bi(i,k)*(j/(4095999/1000))**(i-k) for i in range(23))/real((4095999/1000))**k) for k in range(23)) for j in range(4096))
@table(23)
def c1(i: Nat) -> Real:
    return 31954828334303/5000000000 if i == 0 else -69716175563709/62500000 if i == 1 else 21385677198975167/250000000 if i == 2 else -126676206519297131/39062500 if i == 3 else 5642147120567756267/78125000 if i == 4 else -10262912784169086947/9765625 if i == 5 else 104410998277494923248/9765625 if i == 6 else -776993902610914356088/9765625 if i == 7 else 4364355269111469829472/9765625 if i == 8 else -18918868278804043816576/9765625 if i == 9 else 64287184550896866293248/9765625 if i == 10 else -173056531608204909715456/9765625 if i == 11 else 371397280815595226898432/9765625 if i == 12 else -127413141043938737717248/1953125 if i == 13 else 872398680494214870597632/9765625 if i == 14 else -7590449518807961042944/78125 if i == 15 else 162286165933343924813824/1953125 if i == 16 else -536941127968374187360256/9765625 if i == 17 else 268127559832239880536064/9765625 if i == 18 else -97166266239472952672256/9765625 if i == 19 else 23955562453941834743808/9765625 if i == 20 else -3562840435311029256192/9765625 if i == 21 else 238247911415238098944/9765625 if i == 22 else 0
assert all(0 <= sum(low(k,sum(c1(i)*bi(i,k)*(j/(4095999/1000))**(i-k) for i in range(23))/real((4095999/1000))**k) for k in range(23)) for j in range(4096))
@table(45)
def c2(i: Nat) -> Real:
    return 319410117577636607598907/25000000000000000000 if i == 0 else 15854893622415145893479349/5000000000000000000 if i == 1 else -5784479626099538844481605797/3125000000000000000 if i == 2 else 1819283109550643967448608530141/6250000000000000000 if i == 3 else -3762084015174330525001000327899/156250000000000000 if i == 4 else 495969677315903847202913548124881/390625000000000000 if i == 5 else -919478321252579272584538364132903/19531250000000000 if i == 6 … (the rest is mostly numbers)
# Left out here: 5 repetitive lines, which define c3.

@table(23)
def c4(i: Nat) -> Real:
    return 77417714410870157/156905298045000000000 if i == 0 else 10432970297446126651/156905298045000000000 if i == 1 else -938998808053287223/2615088300750000000 if i == 2 else -2411576803747857767/980658112781250000 if i == 3 else 32661251974535524343/2451645281953125000 if i == 4 else 832488616538202341/34050628916015625 if i == 5 else -3100229256974402494/20430377349609375 if i == 6 else -4286223339782123104/102151886748046875 if i == 7 else 20051000424566086432/34050628916015625 if i == 8 else 5438546444844607232/61291132048828125 if i == 9 else -386753358487653454336/306455660244140625 if i == 10 else -7692241723109500928/20430377349609375 if i == 11 else 491617091020927778816/306455660244140625 if i == 12 else 268479302125824016384/306455660244140625 if i == 13 else -37658419796741586944/34050628916015625 if i == 14 else -102922070420027342848/102151886748046875 if i == 15 else 24676508150196600832/102151886748046875 if i == 16 else 18609923689243738112/34050628916015625 if i == 17 else 42325940317047488512/306455660244140625 if i == 18 else -27464486731475058688/306455660244140625 if i == 19 else -1348421525719482368/20430377349609375 if i == 20 else -4990069529796149248/306455660244140625 if i == 21 else -452839988522909696/306455660244140625 if i == 22 else 0
# Left out here: 13 repetitive lines, which define c5, c6, c7.

@table(32)
def c8(i: Nat) -> Real:
    return 4907809/800000000 if i == 0 else 13355215853/4000000000 if i == 1 else -1322017663171/2000000000 if i == 2 else 50729318688224839/1000000000000 if i == 3 else -1069830459039796613/500000000000 if i == 4 else 28611483385105414549/500000000000 if i == 5 else -1643856903972448249/1562500000 if i == 6 else 218848536996762789289/15625000000 if i == 7 else -68317884009122402003/488281250 if i == 8 else 67212561253784209810189/62500000000 if i == 9 else -6321529459650492981311/976562500 if i == 10 else 241244785578967394393507/7812500000 if i == 11 else -28690499517816086417188/244140625 if i == 12 else 87208254358477558226314/244140625 if i == 13 else -210447444147189524920438/244140625 if i == 14 else 79179863279578829175344/48828125 if i == 15 else -554540090863204898331456/244140625 if i == 16 else 501714077527776257682048/244140625 if i == 17 else -81319086905112060410368/244140625 if i == 18 else -629623420222440487407616/244140625 if i == 19 else 1276288350908329173745664/244140625 if i == 20 else -1490210092779371903483904/244140625 if i == 21 else 1220831134002587144552448/244140625 if i == 22 else -744284516825053201432576/244140625 if i == 23 else 358323900673787674230784/244140625 if i == 24 else -154428219993981576019968/244140625 if i == 25 else 2750897226299079655424/9765625 if i == 26 else -1196051765119118475264/9765625 if i == 27 else 410365793226685677568/9765625 if i == 28 else -92418358289593532416/9765625 if i == 29 else 11159489890268217344/9765625 if i == 30 else -422227617710604288/9765625 if i == 31 else 0
# Left out here: 5 repetitive lines, which define c9.
```

## Proof

Comments that start with `-->` or `/->` are Lean's own output: what is new in the first goal and its hypotheses before the next tactic, apart from very long entries. In them, … is a subterm that hasn't changed since that goal or hypothesis was last shown.

```lean
noncomputable section
open Filter Topology
section Gen
variable {E : Type} [NormedAddCommGroup E] [NormedSpace ℝ E]
abbrev Sm (u : E → ℝ) := ContDiff ℝ (⊤ : ℕ∞) u
structure Ts (u : E → ℝ) : Prop where
  s : Sm u
  k : HasCompactSupport u
def D (v : E) (u : E → ℝ) (x : E) : ℝ := fderiv ℝ u x v
variable {u w : E → ℝ}
lemma Sm.d (h : Sm u) : Differentiable ℝ u := h.differentiable (by simp)
lemma Sm.dc (h : Sm u) (v) : Continuous (D v u) := (h.continuous_fderiv (by simp)).clm_apply continuous_const
@[fun_prop] lemma Dc {G : Type} [TopologicalSpace G] {f : G → E} (v) (h : ContDiff ℝ (⊤ : ℕ∞) u) (hf : Continuous f) : Continuous (fun x => D v u (f x)) := (Sm.dc h v).comp hf
lemma Dmul (h : Sm u) (g : Sm w) (v x) : D v (fun x => u x*w x) x = D v u x*w x+u x*D v w x := by
  simp [D, fderiv_fun_mul (h.d x) (g.d x)]; ring
def lc (a b : ℝ) (u w : E → ℝ) (x : E) := a*u x+b*w x
lemma Dlc (h : Sm u) (g : Sm w) (a b v x) : D v (lc a b u w) x = a*D v u x+b*D v w x := by
  have : HasFDerivAt (lc a b u w) _ x := ((h.d x).hasFDerivAt.const_mul a).add ((g.d x).hasFDerivAt.const_mul b)
  --> this : HasFDerivAt (lc a b u w) (a • fderiv ℝ u x + b • fderiv ℝ w x) x
  simp [D, this.fderiv]
lemma Ts.mul (h : Ts u) (g : Sm w) : Ts fun x => w x*u x := ⟨ContDiff.mul g h.s, h.k.mul_left⟩
lemma Ts.lin (h : Ts u) (g : Ts w) (a b) : Ts (lc a b u w) :=
  ⟨(contDiff_const.mul h.s).add (contDiff_const.mul g.s), (h.mul (w:=fun _ => a) contDiff_const).k.add (g.mul (w:=fun _ => b) contDiff_const).k⟩
lemma Dz {x} (h : x ∉ tsupport u) : u x=0 ∧ ∀ v, D v u x=0 :=
  ⟨image_eq_zero_of_notMem_tsupport h, by simp [D, fderiv_of_notMem_tsupport ℝ h]⟩
lemma Dline (h : Sm u) (v x) : D v u x = deriv (fun t : ℝ => u (x+t•v)) 0 := ((h.d x).lineDeriv_eq_fderiv).symm
lemma Deq {G : Type} [NormedAddCommGroup G] [NormedSpace ℝ G] {w : G → ℝ} (h : Sm u) (g : Sm w) {v x v' x'} (c : ℝ)
    (e : ∀ t : ℝ, u (x+t•v) = c*w (x'+t•v')) : D v u x = c*D v' w x' := by
  rw [Dline h, Dline g]; /-> ⊢ deriv (fun t => u (x + t • v)) 0 = c * deriv (fun t => w (x' + t • v')) 0 -/ simp only [e, deriv_const_mul_field]
variable [MeasurableSpace E] [BorelSpace E] [FiniteDimensional ℝ E] {μ : Measure E}
lemma Ts.int (h : Ts u) (z : ∀ x, u x=0 → (∀ v, D v u x=0) → w x=0) (l : LocallyIntegrable w μ) : Integrable w μ :=
  (l.integrableOn_isCompact h.k).integrable_of_forall_notMem_eq_zero fun x hx => z x (Dz hx).1 (Dz hx).2
lemma liA (h : LocallyIntegrable u μ) (g : LocallyIntegrable w μ) : LocallyIntegrable (fun x => u x+w x) μ := h.add g
lemma liS (h : LocallyIntegrable u μ) (g : LocallyIntegrable w μ) : LocallyIntegrable (fun x => u x-w x) μ := h.sub g
lemma liM (g : Continuous w) (h : LocallyIntegrable u μ) : LocallyIntegrable (fun x => u x*w x) μ :=
  locallyIntegrable_iff.2 fun _ k => (h.integrableOn_isCompact k).mul_continuousOn g.continuousOn k
lemma liL (g : Continuous w) (h : LocallyIntegrable u μ) : LocallyIntegrable (fun x => w x*u x) μ := by
  simpa only [mul_comm] using liM g h
def HI (μ : Measure E) (u : E → ℝ) (a : ℝ) := Integrable u μ ∧ ∫ x, u x ∂μ = a
lemma hi (h : Integrable u μ) : HI μ u (∫ x, u x ∂μ) := ⟨h,rfl⟩
lemma HI.add {a b} (h : HI μ u a) (g : HI μ w b) : HI μ (fun x => u x+w x) (a+b) := ⟨h.1.add g.1, by rw [integral_add h.1 g.1,h.2,g.2]⟩
lemma HI.mul {a} (h : HI μ u a) (c : ℝ) : HI μ (fun x => c*u x) (c*a) := ⟨h.1.const_mul c, by rw [integral_const_mul,h.2]⟩
lemma HI.ae {a b} (h : HI μ u a) (g : HI μ w b) (l : ∀ᵐ x ∂μ, u x≤w x) : a≤b := h.2 ▸ g.2 ▸ integral_mono_ae h.1 g.1 l
lemma HI.le {a b} (h : HI μ u a) (g : HI μ w b) (l : ∀ x, u x≤w x) : a≤b := h.ae g (.of_forall l)
lemma HI.eq {a} (h : HI μ u a) (l : ∀ x, w x=u x) : ∫ x, w x ∂μ = a := by simp only [l,h.2]
end Gen
def co (c x : Space) : ℝ := ‖x-c‖⁻¹
lemma co0 (c x) : 0≤co c x := by unfold co; positivity
lemma li0 (k : ℕ) (h : k<3) : LocallyIntegrable (fun x : Space => ‖x‖⁻¹^k) := by
  apply locallyIntegrable_of_norm_le_rpow (C:=1) (α:=k) (by simp) (by simpa using h)
  --> ⊢ ∀ᵐ (x : Space), ‖‖x‖⁻¹ ^ k‖ ≤ 1 * ‖x‖ ^ (-↑k)
  · exact .of_forall (by simp)
  --> ⊢ AEStronglyMeasurable (fun x => ‖x‖⁻¹ ^ k) volume
  · exact Measurable.aestronglyMeasurable (by fun_prop)
lemma liH {E G : Type} [MetricSpace E] [MetricSpace G] [MeasurableSpace E] [MeasurableSpace G] [LocallyCompactSpace E] [BorelSpace G]
    {μ : Measure E} {ν : Measure G} {f : E → G} {g : G → ℝ} (l : LocallyIntegrable g ν) (m : MeasurePreserving f μ ν) (c : Continuous f) : LocallyIntegrable (fun x => g (f x)) μ :=
  locallyIntegrable_iff.2 fun K k => IntegrableOn.mono_set ((m.restrict_preimage (k.image c).measurableSet).integrable_comp_of_integrable (l.integrableOn_isCompact (k.image c))) (Set.subset_preimage_image f K)
lemma lik (c k) (h : k<3) : LocallyIntegrable (fun x => co c x^k) := liH (f:=fun x => x-c) (g:=fun x : Space => ‖x‖⁻¹^k) (li0 k h) (measurePreserving_sub_right volume c) (by fun_prop)
lemma li1 (c) : LocallyIntegrable (fun x => co c x) := by simpa using lik c 1 (by simp)
abbrev X (n : ℕ) := Fin n → Space
lemma liP {n} (i : Fin (n+1)) (c : X n → Space) (hc : Continuous c) : LocallyIntegrable (fun x : X (n+1) => co (c fun j => x (i.succAbove j)) (x i)) := by
  have a : LocallyIntegrable (fun p : X n × Space => co 0 p.2) (volume.prod volume) := by
    refine locallyIntegrable_iff.2 fun K k => IntegrableOn.mono_set ?_ Set.subset_prod
    --> K : Set (X n × Space);  k : IsCompact K
    --> ⊢ IntegrableOn (fun p => co 0 p.2) ((Prod.fst '' K) ×ˢ (Prod.snd '' K)) (volume.prod volume)
    rw [IntegrableOn, ← Measure.prod_restrict]
    --> ⊢ Integrable (fun p => co 0 p.2) ((volume.restrict (Prod.fst '' K)).prod (volume.restrict (Prod.snd '' K)))
    simpa using Integrable.mul_prod ((locallyIntegrable_const (μ:=volume) (1:ℝ)).integrableOn_isCompact (k.image continuous_fst)) ((li1 0).integrableOn_isCompact (k.image continuous_snd))
  have b := liH a ((MeasurePreserving.id volume).skew_product (g:=fun y x => x-c y) (μc:=volume) (by fun_prop) (.of_forall fun y => (measurePreserving_sub_right volume (c y)).map_eq)) (by fun_prop)
  --> b : LocallyIntegrable (fun x => co 0 (id x.1, x.2 - c x.1).2) (volume.prod volume)
  have d := liH b (Measure.measurePreserving_swap.comp (volume_preserving_piFinSuccAbove (fun _ => Space) i)) (by
    --> ⊢ Continuous (Prod.swap ∘ ⇑(MeasurableEquiv.piFinSuccAbove (fun x => Space) i))
    show Continuous fun x : X (n+1) => (fun j => x (i.succAbove j), x i)
    fun_prop)
  --> d : LocallyIntegrable (fun x => co 0 (id ((Prod.swap ∘ ⇑(MeasurableEquiv.piFinSuccAbove (fun x => Space) i)) x).1, ((Prod.swap ∘ ⇑(MeasurableEquiv.piFinSuccAbove (fun x => Space) i)) x).2 - c ((Prod.swap ∘ ⇑(MeasurableEquiv.piFinSuccAbove (fun x => Space) i)) x).1).2) volume
  simp only [co,sub_zero] at d; /-> d : LocallyIntegrable (fun x => ‖…‖⁻¹) volume -/ exact d
lemma liN {n} (i : Fin (n+1)) (c) : LocallyIntegrable (fun x : X (n+1) => co c (x i)) := liP i (fun _ => c) continuous_const
lemma liE {n} (i j : Fin (n+1)) (h : j≠i) : LocallyIntegrable (fun x : X (n+1) => co (x j) (x i)) := by
  obtain ⟨k,rfl⟩ := Fin.exists_succAbove_eq h
  --> k : Fin n;  h : i.succAbove k ≠ i  ⊢ LocallyIntegrable (fun x => co (x (i.succAbove k)) (x i)) volume
  exact liP i (fun y => y k) (by fun_prop)
def cA : Space := !₂[0,0,-0.087]
def cB : Space := !₂[0,0,0.613]
def U (x : Space) := -14*co cA x-2*co cB x
def E0 := (molecule 3 2 nuclei).groundEnergy
def V2 (x : X 2) := U (x 0)+U (x 1)+co (x 0) (x 1)+(nuclearRepulsion nuclei-E0)
def VR (x : X 3) := U (x 1)+U (x 2)+co (x 1) (x 2)+(nuclearRepulsion nuclei-E0)
def V3 (x : X 3) := VR x+U (x 0)+co (x 1) (x 0)+co (x 2) (x 0)
lemma liU : LocallyIntegrable U := liS (liL continuous_const (li1 _)) (liL continuous_const (li1 _))
lemma liUi {n} (i : Fin (n+1)) : LocallyIntegrable fun x : X (n+1) => U (x i) := liS (liL continuous_const (liN _ _)) (liL continuous_const (liN _ _))
lemma liV2 : LocallyIntegrable V2 := liA (liA (liA (liUi _) (liUi _)) (liE _ _ (by decide))) (locallyIntegrable_const _)
lemma liVR : LocallyIntegrable VR := liA (liA (liA (liUi _) (liUi _)) (liE _ _ (by decide))) (locallyIntegrable_const _)
lemma liV3 : LocallyIntegrable V3 := liA (liA (liA liVR (liUi _)) (liE _ _ (by decide))) (liE _ _ (by decide))
macro "ig " h:term : tactic => `(tactic| (
  have hs : ContDiff ℝ (⊤ : ℕ∞) _ := Ts.s $h
  have hc := hs.continuous
  refine Ts.int $h (by intro x h1 h2; simp [h1,h2]) ?_
  repeat' first
    | (with_reducible_and_instances first | assumption | exact liU | exact liV2 | exact liVR | exact liV3 | exact li1 _ | exact liUi (n:=2) _)
    | (apply Continuous.locallyIntegrable; fun_prop)
    | with_reducible_and_instances apply liA
    | with_reducible_and_instances apply liS
    | ((with_reducible_and_instances refine liM ?_ ?_); focus (fun_prop; done))
    | ((with_reducible_and_instances refine liL ?_ ?_); focus (fun_prop; done))))
def ee (k : Fin 3) : Space := EuclideanSpace.single k 1
def K1 (u : Space → ℝ) := ∫ x, ∑ k, D (ee k) u x^2
def N1 (u : Space → ℝ) := ∫ x, u x^2
def C1 (c) (u : Space → ℝ) := ∫ x, co c x*u x^2
def sg (a : ℝ) (c x : Space) := √(‖x-c‖^2+a^2)
section One
variable {u : Space → ℝ} {a : ℝ}
lemma Ts.K (h : Ts u) : HI volume (fun x => ∑ k, D (ee k) u x^2) (K1 u) := hi (by ig h)
lemma Ts.N (h : Ts u) : HI volume (fun x => u x^2) (N1 u) := hi (by ig h)
lemma Ts.W (h : Ts u) {w : Space → ℝ} (l : LocallyIntegrable w) : HI volume (fun x => w x*u x^2) (∫ x, w x*u x^2) := hi (h.int (by intro x h _; simp [h]) (liM (h.s.continuous.pow 2) l))
lemma Ts.C (h : Ts u) (c) : HI volume (fun x => co c x*u x^2) (C1 c u) := h.W (li1 c)
lemma sg0 (h : 0<a) (c x) : 0<sg a c x := by unfold sg; positivity
lemma sg2 (a c x) : ‖x-c‖^2 = sg a c x^2-a^2 := by rw [sg,Real.sq_sqrt (by positivity)]; /-> ⊢ ‖x - c‖ ^ 2 = ‖x - c‖ ^ 2 + a ^ 2 - a ^ 2 -/ ring
lemma sgr (a c x) : ‖x-c‖ ≤ sg a c x := Real.le_sqrt_of_sq_le (by nlinarith)
lemma sgS (h : 0<a) (c) : Sm (sg a c) := ContDiff.sqrt (((contDiff_id.sub contDiff_const).norm_sq ℝ).add contDiff_const) (fun x => by positivity)
lemma nsq (x c : Space) : ‖x-c‖^2 = ∑ k, (x k-c k)^2 := by simp [EuclideanSpace.norm_sq_eq]
def Rad (f f' : ℝ → ℝ) := ∀ s, 0<s → ContDiffAt ℝ (⊤:ℕ∞) f s ∧ HasDerivAt f (f' s) s
lemma Rad.sm {f f'} (r : Rad f f') (h : 0<a) (c) : Sm fun x => f (sg a c x) :=
  contDiff_iff_contDiffAt.2 fun x => (r _ (sg0 h c x)).1.comp x (sgS h c).contDiffAt
lemma Rad.dd {f f'} (r : Rad f f') (h : 0<a) (c k x) : D (ee k) (fun x => f (sg a c x)) x = f' (sg a c x)/sg a c x*(x k-c k) := by
  have b : HasFDerivAt (sg a c) _ x := ((((hasFDerivAt_id x).sub_const c).norm_sq).add_const (a^2)).sqrt (by positivity)
  --> b : HasFDerivAt (sg a c) ((1 / (2 * √(‖id x - c‖ ^ 2 + a ^ 2))) • 2 • (innerSL ℝ) (id x - c) ∘SL ContinuousLinearMap.id ℝ Space) x
  have d : HasFDerivAt (fun x => f (sg a c x)) _ x := (r _ (sg0 h c x)).2.comp_hasFDerivAt x b
  --> d : HasFDerivAt (fun x => f (sg a c x)) (f' (sg a c x) • (1 / (2 * √(‖id x - c‖ ^ 2 + a ^ 2))) • 2 • (innerSL ℝ) (id x - c) ∘SL ContinuousLinearMap.id ℝ Space) x
  rw [D,d.fderiv]; simp [ee,sg,EuclideanSpace.inner_single_right]; /-> ⊢ f' √(‖x - c‖ ^ 2 + a ^ 2) * ((√(‖x - c‖ ^ 2 + a ^ 2))⁻¹ * 2⁻¹ * (2 * (x.ofLp k - c.ofLp k))) = f' √(‖x - c‖ ^ 2 + a ^ 2) / √(‖x - c‖ ^ 2 + a ^ 2) * (x.ofLp k - c.ofLp k) -/ ring
lemma ibp (h : Ts u) (v) : HI volume (D v u) 0 := by
  have i : Integrable (fun x => D v u x) := by ig h
  refine ⟨i,?_⟩
  have := integral_mul_fderiv_eq_neg_fderiv_mul_of_integrable (μ:=volume) (f:=fun _ => (1:ℝ)) (g:=u) (v:=v) (by simp) (by simpa [D] using i) (by ig h) (by intros; fun_prop) (fun x _ => h.s.d x)
  simpa [D] using this
lemma Rad.div {f f'} (r : Rad f f') (ha : 0<a) (c : Space) (h : Ts u) : HI volume (fun x =>
    (3*f (sg a c x)+f' (sg a c x)/sg a c x*‖x-c‖^2)*u x^2+2*f (sg a c x)*u x*∑ k, (x k-c k)*D (ee k) u x) 0 := by
  have l (k) : Sm fun x : Space => x k-c k := by unfold Sm; /-> ⊢ ContDiff ℝ ↑⊤ fun x => x.ofLp k - c.ofLp k -/ fun_prop
  have d (k x) : D (ee k) (fun x : Space => x k-c k) x = 1 := by rw [Dline (l k)]; /-> ⊢ deriv (fun t => (x + t • ee k).ofLp k - c.ofLp k) 0 = 1 -/ simp [ee]
  have b (k) := ibp (((h.mul h.s).mul (l k)).mul (r.sm ha c)) (ee k)
  --> b : ∀ (k : Fin 3), HI volume (D (ee k) fun x => f (sg a c x) * ((x.ofLp k - c.ofLp k) * (u x * u x))) 0
  convert ((b 0).add (b 1)).add (b 2) using 1
  --> ⊢ … = fun x => D (ee 0) (fun x => f (sg a c x) * ((x.ofLp 0 - c.ofLp 0) * (u x * u x))) x + D (ee 1) (fun x => f (sg a c x) * ((x.ofLp 1 - c.ofLp 1) * (u x * u x))) x + D (ee 2) (fun x => f (sg a c x) * ((x.ofLp 2 - c.ofLp 2) * (u x * u x))) x
  · ext x
    --> x : Space
    --> ⊢ (3 * f (sg a c x) + f' (sg a c x) / sg a c x * ‖x - c‖ ^ 2) * u x ^ 2 + 2 * f (sg a c x) * u x * ∑ k, (x.ofLp k - c.ofLp k) * D (ee k) u x = D (ee 0) (fun x => f (sg a c x) * ((x.ofLp 0 - c.ofLp 0) * (u x * u x))) x + D (ee 1) (fun x => f (sg a c x) * ((x.ofLp 1 - c.ofLp 1) * (u x * u x))) x + D (ee 2) (fun x => f (sg a c x) * ((x.ofLp 2 - c.ofLp 2) * (u x * u x))) x
    simp only [Dmul (r.sm ha c) ((h.mul h.s).mul (l _)).s, Dmul (l _) (h.mul h.s).s, Dmul h.s h.s,d,r.dd ha,nsq,Fin.sum_univ_three]; ring
  --> ⊢ 0 = 0 + 0 + 0
  · simp
lemma sqs (u : Space → ℝ) (x c : Space) (p q : ℝ) : 0 ≤ p^2*(∑ k, D (ee k) u x^2)+2*p*q*(∑ k, (x k-c k)*D (ee k) u x)+q^2*‖x-c‖^2 := by
  have : 0≤∑ k, (p*D (ee k) u x+q*(x k-c k))^2 := by positivity
  simp only [nsq,Fin.sum_univ_three] at *; linarith
lemma radI (z : ℝ) : Rad (fun s => z*s⁻¹) (fun s => z* -(s^2)⁻¹) := fun s h => ⟨contDiffAt_const.mul (contDiffAt_id.inv h.ne'), (hasDerivAt_inv h.ne').const_mul z⟩
lemma aen (c : Space) : ∀ᵐ x : Space, 0<‖x-c‖ := by
  filter_upwards [(Set.countable_singleton c).ae_notMem volume] with x h
  simpa [sub_eq_zero] using h
lemma sgl (ha : 0<a) (c) (k : ℕ) : LocallyIntegrable fun x => (sg a c x)⁻¹^k := (((sgS ha c).continuous.inv₀ fun x => (sg0 ha c x).ne').pow k).locallyIntegrable
lemma sglim (h : Ts u) (c k) (hk : k<3) (M) (b : ∀ a, 0<a → ∫ x, (sg a c x)⁻¹^k*u x^2 ≤ M) : ∫ x, co c x^k*u x^2 ≤ M := by
  refine le_of_tendsto (x:=𝓝[>] (0:ℝ)) ?_ (eventually_nhdsWithin_of_forall b)
  --> ⊢ Tendsto (fun x => ∫ (x_1 : Space), (sg x c x_1)⁻¹ ^ k * u x_1 ^ 2) (𝓝[>] 0) (𝓝 (∫ (x : Space), co c x ^ k * u x ^ 2))
  refine tendsto_integral_filter_of_dominated_convergence _ (eventually_nhdsWithin_of_forall fun a ha => (h.W (sgl ha c k)).1.1) (eventually_nhdsWithin_of_forall fun a ha => ?_) (h.W (lik c k hk)).1 ?_
  --> a : ℝ;  ha : a ∈ Set.Ioi 0
  --> ⊢ ∀ᵐ (a_1 : Space), ‖(sg a c a_1)⁻¹ ^ k * u a_1 ^ 2‖ ≤ co c a_1 ^ k * u a_1 ^ 2
  · filter_upwards [aen c] with x hx
    --> x : Space;  hx : 0 < ‖x - c‖  ⊢ ‖(sg a c x)⁻¹ ^ k * u x ^ 2‖ ≤ co c x ^ k * u x ^ 2
    have := sg0 ha c x
    --> this : 0 < sg a c x
    rw [Real.norm_of_nonneg (by positivity),co]; gcongr; /-> ⊢ ‖x - c‖ ≤ sg a c x -/ exact sgr ..
  --> ⊢ ∀ᵐ (a : Space), Tendsto (fun n => (sg n c a)⁻¹ ^ k * u a ^ 2) (𝓝[>] 0) (𝓝 (co c a ^ k * u a ^ 2))
  · filter_upwards [aen c] with x hx
    --> x : Space;  hx : 0 < ‖x - c‖
    --> ⊢ Tendsto (fun n => (sg n c x)⁻¹ ^ k * u x ^ 2) (𝓝[>] 0) (𝓝 (co c x ^ k * u x ^ 2))
    have : Tendsto (fun a => sg a c x) (𝓝 0) (𝓝 ‖x-c‖) := Continuous.tendsto' (by unfold sg; fun_prop) _ _ (by simp [sg])
    exact (((this.inv₀ hx.ne').pow k).mul_const _).mono_left nhdsWithin_le_nhds
lemma coul (h : Ts u) (c) (z : ℝ) (hz : 0<z) : 2*z*C1 c u ≤ K1 u+z^2*N1 u := by
  rw [← le_div_iff₀' (by positivity)]
  --> ⊢ C1 c u ≤ (K1 u + z ^ 2 * N1 u) / (2 * z)
  refine le_trans (by simp [C1]) (sglim h c 1 (by simp) _ fun a ha => ?_)
  --> a : ℝ;  ha : 0 < a  ⊢ ∫ (x : Space), (sg a c x)⁻¹ ^ 1 * u x ^ 2 ≤ (K1 u + z ^ 2 * N1 u) / (2 * z)
  rw [le_div_iff₀' (by positivity)]
  --> ⊢ 2 * z * ∫ (x : Space), (sg a c x)⁻¹ ^ 1 * u x ^ 2 ≤ K1 u + z ^ 2 * N1 u
  refine le_trans (((h.W (sgl ha c 1)).mul (2*z)).le ((h.K.add (h.N.mul (z^2))).add ((radI z).div ha c h)) fun x => ?_) (by simp)
  --> x : Space
  --> ⊢ 2 * z * ((sg a c x)⁻¹ ^ 1 * u x ^ 2) ≤ ∑ k, D (ee k) u x ^ 2 + z ^ 2 * u x ^ 2 + ((3 * (z * (sg a c x)⁻¹) + z * -(sg a c x ^ 2)⁻¹ / sg a c x * ‖x - c‖ ^ 2) * u x ^ 2 + 2 * (z * (sg a c x)⁻¹) * u x * ∑ k, (x.ofLp k - c.ofLp k) * D (ee k) u x)
  have p := sg0 ha c x
  --> p : 0 < sg a c x
  have q := sqs u x c 1 (z/sg a c x*u x)
  --> q : 0 ≤ 1 ^ 2 * ∑ k, D (ee k) u x ^ 2 + 2 * 1 * (z / sg a c x * u x) * ∑ k, (x.ofLp k - c.ofLp k) * D (ee k) u x + (z / sg a c x * u x) ^ 2 * ‖x - c‖ ^ 2
  rw [sg2 a] at *; generalize sg a c x = s at *
  --> s : ℝ;  p : 0 < s
  --> q : 0 ≤ 1 ^ 2 * ∑ k, D (ee k) u x ^ 2 + 2 * 1 * (z / s * u x) * … + (z / s * u x) ^ 2 * (s ^ 2 - a ^ 2)
  --> ⊢ 2 * z * (s⁻¹ ^ 1 * u x ^ 2) ≤ … + ((3 * (z * s⁻¹) + z * -(s ^ 2)⁻¹ / s * (s ^ 2 - a ^ 2)) * u x ^ 2 + 2 * (z * s⁻¹) * u x * …)
  have r : 0≤(z^2*a^2/s^2+z*a^2/s^3)*u x^2 := by positivity
  rw [← sub_nonneg]; refine (add_nonneg q r).trans_eq ?_; field_simp; /-> ⊢ s * (s * ((∑ x_1, D (ee x_1) u x ^ 2) * s + 2 * z * u x * ∑ x_1, (x.ofLp x_1 - c.ofLp x_1) * D (ee x_1) u x) + z ^ 2 * u x ^ 2 * (s ^ 2 - a ^ 2)) + z * u x ^ 2 * a ^ 2 * (z * s + 1) = s ^ 3 * (∑ x_1, D (ee x_1) u x ^ 2 + z ^ 2 * u x ^ 2) + z * u x * (u x * (s ^ 2 * 3 + -(s ^ 2 - a ^ 2)) + 2 * s ^ 2 * ∑ x_1, (x.ofLp x_1 - c.ofLp x_1) * D (ee x_1) u x) - 2 * z * s ^ 2 * u x ^ 2 -/ ring
lemma hardy (h : Ts u) (c) : ∫ x, co c x^2*u x^2 ≤ 4*K1 u := by
  refine sglim h c 2 (by simp) _ fun a ha => ?_
  --> a : ℝ;  ha : 0 < a  ⊢ ∫ (x : Space), (sg a c x)⁻¹ ^ 2 * u x ^ 2 ≤ 4 * K1 u
  have R : Rad (fun s => (s^2)⁻¹) (fun s => -(2*s)/(s^2)^2) := fun s h => ⟨(contDiffAt_id.pow 2).inv (pow_pos h 2).ne', by simpa using (hasDerivAt_pow 2 s).fun_inv (by positivity)⟩
  refine le_trans ((h.W (sgl ha c 2)).le ((h.K.mul 4).add ((R.div ha c h).mul 2)) fun x => ?_) (by simp)
  --> x : Space
  --> ⊢ (sg a c x)⁻¹ ^ 2 * u x ^ 2 ≤ 4 * ∑ k, D (ee k) u x ^ 2 + 2 * ((3 * (sg a c x ^ 2)⁻¹ + -(2 * sg a c x) / (sg a c x ^ 2) ^ 2 / sg a c x * ‖x - c‖ ^ 2) * u x ^ 2 + 2 * (sg a c x ^ 2)⁻¹ * u x * ∑ k, (x.ofLp k - c.ofLp k) * D (ee k) u x)
  have p := sg0 ha c x
  --> p : 0 < sg a c x
  have q := sqs u x c 2 (u x/sg a c x^2)
  --> q : 0 ≤ 2 ^ 2 * ∑ k, D (ee k) u x ^ 2 + 2 * 2 * (u x / sg a c x ^ 2) * ∑ k, (x.ofLp k - c.ofLp k) * D (ee k) u x + (u x / sg a c x ^ 2) ^ 2 * ‖x - c‖ ^ 2
  rw [sg2 a] at *; generalize sg a c x = s at *
  --> s : ℝ;  p : 0 < s
  --> q : 0 ≤ 2 ^ 2 * ∑ k, D (ee k) u x ^ 2 + 2 * 2 * (u x / s ^ 2) * … + (u x / s ^ 2) ^ 2 * (s ^ 2 - a ^ 2)
  --> ⊢ s⁻¹ ^ 2 * u x ^ 2 ≤ 4 * ∑ k, D (ee k) u x ^ 2 + 2 * ((3 * (s ^ 2)⁻¹ + -(2 * s) / (s ^ 2) ^ 2 / s * (s ^ 2 - a ^ 2)) * u x ^ 2 + 2 * (s ^ 2)⁻¹ * u x * …)
  have r : 0≤5*a^2/s^4*u x^2 := by positivity
  rw [← sub_nonneg]; refine (add_nonneg q r).trans_eq ?_; field_simp; /-> ⊢ 2 ^ 2 * s ^ 2 * ((∑ x_1, D (ee x_1) u x ^ 2) * s ^ 2 + u x * ∑ x_1, (x.ofLp x_1 - c.ofLp x_1) * D (ee x_1) u x) + u x ^ 2 * (s ^ 2 - a ^ 2) + u x ^ 2 * a ^ 2 * 5 = (∑ x_1, D (ee x_1) u x ^ 2) * s ^ 4 * 4 + 2 * u x * (u x * (s ^ 2 * 3 + -(2 * (s ^ 2 - a ^ 2))) + 2 * s ^ 2 * ∑ x_1, (x.ofLp x_1 - c.ofLp x_1) * D (ee x_1) u x) - u x ^ 2 * s ^ 2 -/ ring
lemma trpt {r s a z : ℝ} (hr : 0<r) (hs : 0<s) (ha : 0<a) (hz : 0<z) (e : r^2=s^2-a^2) :
    3*z/s-z*r^2/s^3-z^2*r^2/s^2-2*z*r⁻¹ ≤ -z^2+z^2*a^2/s^2 := by
  have : 0≤z*(s-r)^2*(2*s+r)/(r*s^3) := by positivity
  rw [← sub_nonneg,show a^2=s^2-r^2 by linarith]; refine this.trans_eq ?_; field_simp; /-> ⊢ (s - r) ^ 2 * (s * 2 + r) = z * s * r * (-s ^ 2 + (s ^ 2 - r ^ 2)) - (r * (s ^ 2 * 3 - r ^ 2 - z * s * r ^ 2) - s ^ 3 * 2) -/ ring
lemma expI {z : ℝ} (hz : 0<z) : Integrable fun x : Space => Real.exp (-z*‖x‖)^2 := by
  rw [integrable_fun_norm_addHaar volume (f:=fun r => Real.exp (-z*r)^2)]
  --> ⊢ IntegrableOn (fun y => y ^ (Module.finrank ℝ Space - 1) • Real.exp (-z * y) ^ 2) (Set.Ioi 0) volume
  refine (integrableOn_rpow_mul_exp_neg_mul_rpow (s:=2) (p:=1) (b:=2*z) (by norm_num) (by norm_num) (by positivity)).congr_fun (fun x _ => ?_) measurableSet_Ioi
  --> x : ℝ;  x✝ : x ∈ Set.Ioi 0
  --> ⊢ (fun x => x ^ 2 * Real.exp (-(2 * z) * x ^ 1)) x = x ^ (Module.finrank ℝ Space - 1) • Real.exp (-z * x) ^ 2
  simp [← Real.exp_nat_mul,mul_assoc]
lemma trial {z : ℝ} (hz : 0<z) (hz' : z≤12) (c : Space) : ∃ u, Ts u ∧ 0<N1 u ∧ (1-1e-12)*K1 u-2*z*C1 c u ≤ (-z^2+1e-12)*N1 u := by
  obtain ⟨a,ha,ha'⟩ : ∃ a : ℝ, 0<a ∧ z^2*a^2≤1e-12/4 := ⟨1e-8,by norm_num,by nlinarith⟩
  have R : Rad (fun s => Real.exp (-z*s)) (fun s => Real.exp (-z*s)*(-z*1)) := fun s _ => ⟨by fun_prop, ((hasDerivAt_id s).const_mul _).exp⟩
  let b : ContDiffBump (0:Space) := ⟨1,2,by norm_num,by norm_num⟩
  have B : Ts b := ⟨b.contDiff,b.hasCompactSupport⟩
  have bs := b.contDiff (n:=⊤)
  --> bs : ContDiff ℝ ↑⊤ ↑b
  obtain ⟨M,hM⟩ := Continuous.bddAbove_range_of_hasCompactSupport (f:=fun x => ∑ k, D (ee k) b x^2) (by fun_prop) (.intro B.k fun x hx => by simp [(Dz hx).2])
  --> M : ℝ;  hM : M ∈ upperBounds (Set.range fun x => ∑ k, D (ee k) (↑b) x ^ 2)
  replace hM := fun x => hM ⟨x,rfl⟩
  --> hM : ∀ (x : Space), (fun x => ∑ k, D (ee k) (↑b) x ^ 2) x ≤ M
  have M0 : 0≤M := le_trans (by positivity) (hM 0)
  let g := fun x => Real.exp (-z*sg a c x)
  have gc : Continuous g := (R.sm ha c).continuous
  have gi : Integrable fun x => g x^2 := ((expI hz).comp_sub_right c).mono' (by fun_prop) (.of_forall fun x => by
    --> x : Space  ⊢ ‖g x ^ 2‖ ≤ Real.exp (-z * ‖x - c‖) ^ 2
    rw [Real.norm_of_nonneg (sq_nonneg _)]
    --> ⊢ g x ^ 2 ≤ Real.exp (-z * ‖x - c‖) ^ 2
    exact pow_le_pow_left₀ (Real.exp_pos _).le (Real.exp_le_exp.2 (by nlinarith [sgr a c x])) 2)
  have gp : 0<∫ x, g x^2 := integral_pos_of_integrable_nonneg_nonzero (x:=0) (by fun_prop) gi (fun x => sq_nonneg _) (by positivity)
  have bc := b.continuous
  --> bc : Continuous ↑b
  have nc : Continuous fun t : ℝ => N1 fun x => g x*b (t•x) := by
    refine continuous_of_dominated (fun t => Continuous.aestronglyMeasurable (by fun_prop)) (fun t => .of_forall fun x => ?_) gi (.of_forall fun x => by fun_prop)
    --> t : ℝ;  x : Space  ⊢ ‖(fun x => g x * ↑b (t • x)) x ^ 2‖ ≤ g x ^ 2
    rw [Real.norm_of_nonneg (sq_nonneg _),mul_pow]
    --> ⊢ g x ^ 2 * ↑b (t • x) ^ 2 ≤ g x ^ 2
    exact mul_le_of_le_one_right (sq_nonneg _) (pow_le_one₀ b.nonneg b.le_one)
  have b0 : b 0=1 := b.one_of_mem_closedBall (by simp [b])
  have ev : ∀ᶠ t : ℝ in 𝓝 0, 1e12*(t^2*M*∫ x, g x^2) < N1 fun x => g x*b (t•x) := ContinuousAt.eventually_lt (by fun_prop) nc.continuousAt (by simpa [N1,b0] using gp)
  obtain ⟨t,t0,ht⟩ := ev.exists_gt
  --> t : ℝ;  t0 : 0 < t;  ht : 1e12 * (t ^ 2 * M * ∫ (x : Space), g x ^ 2) < N1 fun x => g x * ↑b (t • x)
  have T : Ts fun x => b (t•x) := ⟨bs.comp (by fun_prop),B.k.comp_smul t0.ne'⟩
  have h : Ts fun x => g x*b (t•x) := T.mul (R.sm ha c)
  refine ⟨_,h,lt_of_le_of_lt (by positivity) ht,?_⟩
  --> ⊢ (((1 - 1e-12) * K1 fun x => g x * ↑b (t • x)) - 2 * z * C1 c fun x => g x * ↑b (t • x)) ≤ (-z ^ 2 + 1e-12) * N1 fun x => g x * ↑b (t • x)
  have := ((h.K.add ((radI z).div ha c h)).add ((h.C c).mul (-2*z))).ae (((h.N.mul (-z^2)).add ((hi gi).mul (t^2*M))).add ((h.W (lik c 2 (by simp))).mul (1e-12/4))) (by
    filter_upwards [aen c] with x hx
    --> x : Space;  hx : 0 < ‖x - c‖
    --> ⊢ ∑ k, D (ee k) (fun x => g x * ↑b (t • x)) x ^ 2 + ((3 * (z * (sg a c x)⁻¹) + z * -(sg a c x ^ 2)⁻¹ / sg a c x * ‖x - c‖ ^ 2) * (g x * ↑b (t • x)) ^ 2 + 2 * (z * (sg a c x)⁻¹) * (g x * ↑b (t • x)) * ∑ k, (x.ofLp k - c.ofLp k) * D (ee k) (fun x => g x * ↑b (t • x)) x) + -2 * z * (co c x * (g x * ↑b (t • x)) ^ 2) ≤ -z ^ 2 * (g x * ↑b (t • x)) ^ 2 + t ^ 2 * M * g x ^ 2 + 1e-12 / 4 * (co c x ^ 2 * (g x * ↑b (t • x)) ^ 2)
    have p := sg0 ha c x
    --> p : 0 < sg a c x
    have d (k) : D (ee k) (fun x => b (t•x)) x = t*D (ee k) b (t•x) := by
      rw [Deq T.s B.s (v':=t•ee k) (x':=t•x) 1 (fun s => by simp [smul_comm t s])]; /-> ⊢ 1 * D (t • ee k) (↑b) (t • x) = t * D (ee k) (↑b) (t • x) -/ simp [D]
    have q := trpt hx p ha hz (sg2 a c x)
    --> q : 3 * z / sg a c x - z * ‖x - c‖ ^ 2 / sg a c x ^ 3 - z ^ 2 * ‖x - c‖ ^ 2 / sg a c x ^ 2 - 2 * z * ‖x - c‖⁻¹ ≤ -z ^ 2 + z ^ 2 * a ^ 2 / sg a c x ^ 2
    have r : z^2*a^2/sg a c x^2 ≤ (1e-12/4)/‖x-c‖^2 := by gcongr; exact sgr ..
    have m := mul_le_mul_of_nonneg_left (hM (t•x)) (sq_nonneg (t*g x))
    --> m : (t * g x) ^ 2 * (fun x => ∑ k, D (ee k) (↑b) x ^ 2) (t • x) ≤ (t * g x) ^ 2 * M
    have n := mul_le_mul_of_nonneg_left (add_le_add q r) (sq_nonneg (g x*b (t•x)))
    --> n : (g x * ↑b (t • x)) ^ 2 * (3 * z / sg a c x - z * ‖x - c‖ ^ 2 / sg a c x ^ 3 - z ^ 2 * ‖x - c‖ ^ 2 / sg a c x ^ 2 - 2 * z * ‖x - c‖⁻¹ + z ^ 2 * a ^ 2 / sg a c x ^ 2) ≤ (g x * ↑b (t • x)) ^ 2 * (-z ^ 2 + z ^ 2 * a ^ 2 / sg a c x ^ 2 + 1e-12 / 4 / ‖x - c‖ ^ 2)
    simp only [g,Dmul (R.sm ha c) T.s,R.dd ha,d,co,inv_pow,nsq,Fin.sum_univ_three] at m n ⊢
    --> m : (t * Real.exp (-z * sg a c x)) ^ 2 * (D (ee 0) (↑b) (t • x) ^ 2 + D (ee 1) (↑b) (t • x) ^ 2 + D (ee 2) (↑b) (t • x) ^ 2) ≤ (t * Real.exp (-z * sg a c x)) ^ 2 * M
    --> ⊢ (long)
    linear_combination m+n)
  --> this : ((K1 fun x => g x * ↑b (t • x)) + 0 + -2 * z * C1 c fun x => g x * ↑b (t • x)) ≤ ((-z ^ 2 * N1 fun x => g x * ↑b (t • x)) + t ^ 2 * M * ∫ (x : Space), g x ^ 2) + 1e-12 / 4 * ∫ (x : Space), co c x ^ 2 * (g x * ↑b (t • x)) ^ 2
  linarith [hardy h c]
lemma K10 (u) : 0≤K1 u := by unfold K1; /-> ⊢ 0 ≤ ∫ (x : Space), ∑ k, D (ee k) u x ^ 2 -/ positivity
lemma C10 (c u) : 0≤C1 c u := by unfold C1 co; /-> ⊢ 0 ≤ ∫ (x : Space), ‖x - c‖⁻¹ * u x ^ 2 -/ positivity
def Orb (I : ℝ) (u : Space → ℝ) := Ts u ∧ 0<N1 u ∧ ∀ y z, K1 u/2-14*C1 cA u+C1 y u+C1 z u ≤ -I*N1 u
lemma orbT : ∃ u, Orb 71.99 u := by
  obtain ⟨u,h,p,l⟩ := trial (z:=12) (by simp) le_rfl cA
  --> u : Space → ℝ;  h : Ts u;  p : 0 < N1 u
  --> l : (1 - 1e-12) * K1 u - 2 * 12 * C1 cA u ≤ (-12 ^ 2 + 1e-12) * N1 u
  exact ⟨u,h,p,fun y z => by linarith [coul h y 12 (by simp),coul h z 12 (by simp),coul h cA 24 (by simp)]⟩
lemma orbS (R : ℝ) : ∃ u, Orb (-0.01) u ∧ ∀ x, ‖x‖≤R → u x=0 := by
  obtain ⟨u,h,p,l⟩ := trial (z:=0.001) (by norm_num) (by norm_num) 0
  --> u : Space → ℝ;  h : Ts u;  p : 0 < N1 u
  --> l : (1 - 1e-12) * K1 u - 2 * 1e-3 * C1 0 u ≤ (-1e-3 ^ 2 + 1e-12) * N1 u
  obtain ⟨r,_,hr⟩ := h.k.exists_pos_le_norm
  --> r : ℝ;  left✝ : 0 < r;  hr : ∀ (x : Space), r ≤ ‖x‖ → u x = 0
  obtain ⟨c,hc⟩ := NormedSpace.exists_lt_norm ℝ Space (R+r)
  --> c : Space;  hc : R + r < ‖c‖
  have T : Ts fun x => u (x+c) := ⟨h.s.comp (by fun_prop),h.k.comp_homeomorph (.addRight c)⟩
  have n : N1 (fun x => u (x+c))=N1 u := integral_add_right_eq_self (fun x => u x^2) c
  have k : K1 (fun x => u (x+c))=K1 u := by
    simp only [K1,D,fderiv_comp_add_right]; /-> ⊢ ∫ (x : Space), ∑ x_1, (fderiv ℝ u (x + c)) (ee x_1) ^ 2 = ∫ (x : Space), ∑ k, (fderiv ℝ u x) (ee k) ^ 2 -/ exact integral_add_right_eq_self (fun x => ∑ k, D (ee k) u x^2) c
  refine ⟨_,⟨T,n ▸ p,fun y z => ?_⟩,fun x hx => hr _ ?_⟩
  --> y z : Space
  --> ⊢ ((((K1 fun x => u (x + c)) / 2 - 14 * C1 cA fun x => u (x + c)) + C1 y fun x => u (x + c)) + C1 z fun x => u (x + c)) ≤ - -1e-2 * N1 fun x => u (x + c)
  · linarith [coul T y 0.002 (by norm_num),coul T z 0.002 (by norm_num),coul h 0 0.002 (by norm_num),C10 cA fun x => u (x+c)]
  --> x : Space;  hx : ‖x‖ ≤ R  ⊢ r ≤ ‖x + c‖
  · have := norm_sub_le (x+c) x; simp at this; /-> this : ‖c‖ ≤ ‖x + c‖ + ‖x‖ -/ linarith
end One
def Mult (F : Space → ℝ) := Sm F ∧ (∀ x, 0≤F x) ∧ ∃ M, ∀ x, F x^2+∑ k, D (ee k) F x^2 ≤ M
def OB (I C : ℝ) (m : Space → ℝ) := ∃ F, Mult F ∧ ∀ u, Ts u →
  0≤∫ x, (∑ k, D (ee k) u x*(D (ee k) F x*u x+F x*D (ee k) u x))/2+((U x+I)*F x+C-m x)*u x^2
end
section
open Filter Topology
abbrev PL := List ℚ
noncomputable def ev : PL → ℝ → ℝ | [],_ => 0 | a::p,z => a+z*ev p z
def pa : PL → PL → PL | [],q => q | a::p,[] => a::p | a::p,b::q => (a+b)::pa p q
def ps (c : ℚ) (p : PL) : PL := p.map (c*·)
def pm : PL → PL → PL | [],_ => [] | a::p,q => pa (ps a q) (0::pm p q)
def pd : PL → PL | [] => [] | _::p => pa p (0::pd p)
def pc (l w : ℚ) : PL → PL | [] => [] | a::p => pa (ps l (pc l w p)) (a::ps w (pc l w p))
lemma eva (p q z) : ev (pa p q) z=ev p z+ev q z := by
  fun_induction pa p q <;> simp [ev, *]; ring
lemma evs (c p z) : ev (ps c p) z=c*ev p z := by
  unfold ps; induction p <;> simp [ev, *]; ring
lemma evm (p q z) : ev (pm p q) z=ev p z*ev q z := by
  induction p <;> simp [pm,eva,evs,ev, *]; /-> head✝ : ℚ;  tail✝ : List ℚ;  tail_ih✝ : ev (pm tail✝ q) z = ev tail✝ z * ev q z  ⊢ ↑head✝ * ev q z + z * (ev tail✝ z * ev q z) = (↑head✝ + z * ev tail✝ z) * ev q z -/ ring
lemma evc (l w p z) : ev (pc l w p) z=ev p (l+w*z) := by
  induction p <;> simp [pc,eva,evs,ev, *]; /-> tail✝ : List ℚ;  tail_ih✝ : ev (pc l w tail✝) z = ev tail✝ (↑l + ↑w * z)  ⊢ ↑l * ev tail✝ (↑l + ↑w * z) + (↑head✝ + z * (↑w * ev tail✝ (↑l + ↑w * z))) = ↑head✝ + (↑l + ↑w * z) * ev tail✝ (↑l + ↑w * z) -/ ring
@[fun_prop] lemma evS (p) : ContDiff ℝ (⊤:ℕ∞) (fun z => ev p z) := by
  induction p <;> simp only [ev] <;> fun_prop
@[fun_prop] lemma evC (p) : Continuous (fun z => ev p z) := (evS p).continuous
lemma evD (p z) : HasDerivAt (fun z => ev p z) (ev (pd p) z) z := by
  induction p with
  | nil => exact hasDerivAt_const z 0
  | cons a p h => exact (((hasDerivAt_id z).mul h).const_add (a:ℝ)).congr_deriv (by simp [pd,eva,ev])
def lb : PL → ℚ | [] => 0 | a::p => a+min 0 (lb p)
lemma lbs (p) {z : ℝ} (a : 0≤z) (b : z≤1) : lb p≤ev p z := by
  induction p with
  | nil => simp [lb,ev]
  | cons c p h => simp only [lb,ev]; push_cast; nlinarith [min_le_left (0:ℝ) (lb p),min_le_right (0:ℝ) (lb p)]
def chk : ℕ → PL → Bool | 0,_ => false | n+1,p => decide (0≤lb p) || (chk n (pc 0 (1/2) p) && chk n (pc (1/2) (1/2) p))
lemma chks {n p} (h : chk n p) (z : ℝ) (a : 0≤z) (b : z≤1) : 0≤ev p z := by
  induction n generalizing p z with
  --> h : chk 0 p = true
  | zero => simp [chk] at h
  | succ n ih =>
    --> ih : ∀ {p : PL}, chk n p = true → ∀ (z : ℝ), 0 ≤ z → z ≤ 1 → 0 ≤ ev p z;  h : chk (n + 1) p = true
    simp only [chk,Bool.or_eq_true,Bool.and_eq_true,decide_eq_true_eq] at h
    --> h : 0 ≤ lb p ∨ chk n (pc 0 (1 / 2) p) = true ∧ chk n (pc (1 / 2) (1 / 2) p) = true
    rcases h with h|⟨h,g⟩
    --> h : 0 ≤ lb p
    · exact le_trans (by exact_mod_cast h) (lbs p a b)
    --> h : chk n (pc 0 (1 / 2) p) = true;  g : chk n (pc (1 / 2) (1 / 2) p) = true
    rcases le_total z (1/2) with c|c
    --> c : z ≤ 1 / 2
    · refine (ih h (2*z) (by linarith) (by linarith)).trans_eq ?_; rw [evc]; congr 1; push_cast; /-> ⊢ 0 + 1 / 2 * (2 * z) = z -/ ring
    --> c : 1 / 2 ≤ z
    · refine (ih g (2*z-1) (by linarith) (by linarith)).trans_eq ?_; rw [evc]; congr 1; push_cast; /-> ⊢ 1 / 2 + 1 / 2 * (2 * z - 1) = z -/ ring
def py (p : PL) := pm [1,-1] p
def eu (k : ℕ) (p : PL) := ps (1/2) (py (pa (0::pd p) (ps (-k) p)))
def pF (P : PL) := pa P [0,0,1/1000]
def iS : PL := [10,-20,10]
def pQ (P G : PL) := pm iS (pa (0::0::ps (1/2) G) (ps (-1/4) (pm iS (eu 2 (pF P)))))
def pA (I C : ℚ) (P G N : PL) := pa (pa (ps 3 (pQ P G)) (eu 6 (pQ P G))) (0::0::pa (0::0::pa (ps (-1/2) N) [0,0,C-2]) (pm (pa [0,0,I-31/10,0,0,0,0,0,-44] (ps (-14) iS)) (pF P)))
def pB (P G : PL) := pa (ps (-1) (eu 6 (pQ P G))) (pa (0::0::ps (-784000) (pm (pF P) (pF P))) (ps (-23874/100000) (pm iS (pm iS iS))))
def PP (p : PL) := ∀ z : ℝ, 0≤z → z≤1 → 0≤ev p z
abbrev Cert (I C P G N) := PP P ∧ PP N ∧ PP (pa (pm P N) (ps (-1) (pm G G))) ∧ PP (pA I C P G N) ∧ PP (pc (2/3) (1/3) (pa [0,0,3/400] (ps (-1) (pF P)))) ∧ 0<(pm iS (pm iS (pB P G))).headD 0
noncomputable section
def zz (s : ℝ) := √(10*s)/(1+√(10*s))
lemma zzp {s : ℝ} (h : 0<s) : 0<zz s ∧ zz s<1 ∧ ev iS (zz s)=zz s^2/s := by
  have p : 0<√(10*s) := by positivity
  have e := Real.sq_sqrt (show 0≤10*s by positivity)
  --> e : √(10 * s) ^ 2 = 10 * s
  unfold zz; generalize √(10*s)=t at *
  --> t : ℝ;  p : 0 < t;  e : t ^ 2 = 10 * s
  --> ⊢ 0 < t / (1 + t) ∧ t / (1 + t) < 1 ∧ ev iS (t / (1 + t)) = (t / (1 + t)) ^ 2 / s
  refine ⟨by positivity,by rw [div_lt_one] <;> linarith,?_⟩
  --> ⊢ ev iS (t / (1 + t)) = (t / (1 + t)) ^ 2 / s
  obtain rfl : s=t^2/10 := by linarith
  --> ⊢ ev iS (t / (1 + t)) = (t / (1 + t)) ^ 2 / (t ^ 2 / 10)
  simp [iS,ev]; field_simp; /-> ⊢ 10 * (1 + t) ^ 2 + t * (-((1 + t) * 20) + 10 * t) = 10 -/ ring
def rf (k : ℕ) (p : PL) (s : ℝ) := ev p (zz s)/zz s^k
lemma rfR (k p) : Rad (rf (k+1) p) (fun s => rf (k+1) (eu (k+1) p) s/s) := by
  intro s h
  --> s : ℝ;  h : 0 < s
  --> ⊢ ContDiffAt ℝ (↑⊤) (rf (k + 1) p) s ∧ HasDerivAt (rf (k + 1) p) ((fun s => rf (k + 1) (eu (k + 1) p) s / s) s) s
  have z := (zzp h).1
  --> z : 0 < zz s
  have a : ContDiffAt ℝ (⊤:ℕ∞) zz s := by unfold zz; /-> ⊢ ContDiffAt ℝ (↑⊤) (fun s => √(10 * s) / (1 + √(10 * s))) s -/ fun_prop (disch:=positivity)
  have b : HasDerivAt zz (zz s*(1-zz s)/(2*s)) s := by
    have d := ((hasDerivAt_id' s).const_mul 10).sqrt (by positivity)
    --> d : HasDerivAt (fun y => √(10 * y)) (10 * 1 / (2 * √(10 * s))) s
    refine (d.div (d.const_add 1) (by positivity)).congr_deriv ?_
    --> ⊢ (10 * 1 / (2 * √(10 * s)) * (1 + √(10 * s)) - √(10 * s) * (10 * 1 / (2 * √(10 * s)))) / (1 + √(10 * s)) ^ 2 = zz s * (1 - zz s) / (2 * s)
    have p : 0<√(10*s) := by positivity
    have e := Real.sq_sqrt (show 0≤10*s by positivity)
    --> e : √(10 * s) ^ 2 = 10 * s
    unfold zz; generalize √(10*s)=t at p e ⊢
    --> t : ℝ;  p : 0 < t;  e : t ^ 2 = 10 * s
    --> ⊢ (10 * 1 / (2 * t) * (1 + t) - t * (10 * 1 / (2 * t))) / (1 + t) ^ 2 = t / (1 + t) * (1 - t / (1 + t)) / (2 * s)
    rw [show s=t^2/10 by linarith]; /-> ⊢ … = t / (1 + t) * (1 - t / (1 + t)) / (2 * (t ^ 2 / 10)) -/ field_simp
  refine ⟨((evS p).contDiffAt.comp s a).div (a.pow _) (by positivity), (((evD p _).comp s b).div (b.fun_pow (k+1)) (by positivity)).congr_deriv ?_⟩
  --> ⊢ (ev (pd p) (zz s) * (zz s * (1 - zz s) / (2 * s)) * zz s ^ (k + 1) - ((fun z => ev p z) ∘ zz) s * (↑(k + 1) * zz s ^ (k + 1 - 1) * (zz s * (1 - zz s) / (2 * s)))) / (zz s ^ (k + 1)) ^ 2 = … s
  simp [rf,eu,py,evs,evm,eva,ev]; field_simp; /-> ⊢ zz s * (1 - zz s) * (ev (pd p) (zz s) * zz s ^ (k + 1) - ev p (zz s) * (↑k + 1) * zz s ^ k) = zz s ^ (k + 1) * (1 + -zz s) * (ev (pd p) (zz s) * zz s + ev p (zz s) * (-1 + -↑k)) -/ ring
lemma rfL (k p) (h : 0<List.headD p 0) : ∃ M, ∀ s, 0<s → M≤rf k p s := by
  have : 0<ev p 0 := by cases p <;> simp_all [ev]
  obtain ⟨e,e0,he⟩ := Metric.eventually_nhds_iff.1 (((evC p).tendsto 0).eventually_const_lt this)
  --> e : ℝ;  e0 : e > 0;  he : ∀ ⦃y : ℝ⦄, dist y 0 < e → 0 < ev p y
  obtain ⟨M,hM⟩ := (isCompact_Icc (a:=e) (b:=1)).bddBelow_image (f:=fun z => ev p z/z^k) (ContinuousOn.div (by fun_prop) (by fun_prop) fun z h => (pow_pos (e0.trans_le h.1) k).ne')
  --> M : ℝ;  hM : M ∈ lowerBounds ((fun z => ev p z / z ^ k) '' Set.Icc e 1)
  refine ⟨min 0 M,fun s hs => ?_⟩
  --> s : ℝ;  hs : 0 < s  ⊢ min 0 M ≤ rf k p s
  obtain ⟨a,b,_⟩ := zzp hs
  --> a : 0 < zz s;  b : zz s < 1;  right✝ : ev iS (zz s) = zz s ^ 2 / s
  rcases lt_or_ge (zz s) e with c|c
  --> c : zz s < e
  · exact (min_le_left ..).trans (div_pos (he (by simpa [abs_of_pos a])) (by positivity)).le
  --> c : e ≤ zz s
  · exact (min_le_right ..).trans (hM ⟨_,⟨c,b.le⟩,rfl⟩)
lemma rfM (p) {a : ℝ} (ha : 0<a) (c) : ∃ M, ∀ x, rf 2 p (sg a c x)^2+∑ k, D (ee k) (fun x => rf 2 p (sg a c x)) x^2 ≤ M := by
  obtain ⟨M,hM⟩ := (isCompact_Icc (a:=zz a) (b:=1)).bddAbove_image (f:=fun z => (ev p z/z^2)^2+(ev (eu 2 p) z/z^2)^2/a^2) (fun z h => by
    --> z : ℝ;  h : z ∈ Set.Icc (zz a) 1
    --> ⊢ ContinuousWithinAt (fun z => (ev p z / z ^ 2) ^ 2 + (ev (eu 2 p) z / z ^ 2) ^ 2 / a ^ 2) (Set.Icc (zz a) 1) z
    have := (zzp ha).1.trans_le h.1
    --> this : 0 < z
    apply ContinuousAt.continuousWithinAt; /-> ⊢ ContinuousAt (fun z => (ev p z / z ^ 2) ^ 2 + (ev (eu 2 p) z / z ^ 2) ^ 2 / a ^ 2) z -/ fun_prop (disch:=positivity))
  --> M : ℝ
  --> hM : M ∈ upperBounds ((fun z => (ev p z / z ^ 2) ^ 2 + (ev (eu 2 p) z / z ^ 2) ^ 2 / a ^ 2) '' Set.Icc (zz a) 1)
  refine ⟨M,fun x => ?_⟩
  --> x : Space
  have s0 := sg0 ha c x
  --> s0 : 0 < sg a c x
  have l : a≤ sg a c x := Real.le_sqrt_of_sq_le (by simp)
  have r := sgr a c x
  --> r : ‖x - c‖ ≤ sg a c x
  simp only [(rfR 1 p).dd ha,mul_pow,← Finset.mul_sum,← nsq]
  --> ⊢ rf 2 p (sg a c x) ^ 2 + (rf (1 + 1) (eu (1 + 1) p) (sg a c x) / sg a c x / sg a c x) ^ 2 * ‖x - c‖ ^ 2 ≤ M
  generalize sg a c x=s at *
  --> s : ℝ;  s0 : 0 < s;  l : a ≤ s;  r : ‖x - c‖ ≤ s
  --> ⊢ rf 2 p s ^ 2 + (rf (1 + 1) (eu (1 + 1) p) s / s / s) ^ 2 * ‖x - c‖ ^ 2 ≤ M
  refine le_trans ?_ (hM ⟨zz s,⟨?_,(zzp s0).2.1.le⟩,rfl⟩)
  --> ⊢ … ≤ (fun z => (ev p z / z ^ 2) ^ 2 + (ev (eu 2 p) z / z ^ 2) ^ 2 / a ^ 2) (zz s)
  · refine add_le_add le_rfl ?_
    --> ⊢ (rf (1 + 1) (eu (1 + 1) p) s / s / s) ^ 2 * ‖x - c‖ ^ 2 ≤ (ev (eu 2 p) (zz s) / zz s ^ 2) ^ 2 / a ^ 2
    calc _ ≤ (rf 2 (eu 2 p) s/s/s)^2*s^2 := by gcongr
      _ = rf 2 (eu 2 p) s^2/s^2 := by field_simp
      _ ≤ rf 2 (eu 2 p) s^2/a^2 := by gcongr
  --> ⊢ zz a ≤ zz s
  · have : √(10*a)≤√(10*s) := by gcongr
    unfold zz; rw [div_le_div_iff₀ (by positivity) (by positivity)]; /-> ⊢ √(10 * a) * (1 + √(10 * s)) ≤ √(10 * s) * (1 + √(10 * a)) -/ linarith
lemma heB {s F : ℝ} {x} (h : 0<s) (r : ‖x-cA‖≤ s) (f : 0≤F) (t : 2/3≤zz s → F≤3/400) : 2*co cB x*F ≤ co cB x^2/16000+(31/10+44*zz s^6)*F+1 := by
  obtain ⟨a,b,e⟩ := zzp h
  --> a : 0 < zz s;  b : zz s < 1;  e : ev iS (zz s) = zz s ^ 2 / s
  generalize zz s=z at *
  --> z : ℝ;  t : 2 / 3 ≤ z → F ≤ 3 / 400;  a : 0 < z;  b : z < 1;  e : ev iS z = z ^ 2 / s
  --> ⊢ 2 * co cB x * F ≤ co cB x ^ 2 / 16000 + (31 / 10 + 44 * z ^ 6) * F + 1
  rcases le_total (2/3) z with c|c
  --> c : 2 / 3 ≤ z
  · have : 0≤(31/10+44*z^6)*F := by positivity
    nlinarith only [this,mul_le_mul_of_nonneg_left (t c) (co0 cB x),sq_nonneg (co cB x-120)]
  --> c : z ≤ 2 / 3
  have d : ‖cA-cB‖=0.7 := by
    rw [← sq_eq_sq₀ (by positivity) (by norm_num),nsq]; simp [Fin.sum_univ_three,cA,cB]; /-> ⊢ (-87e-3 - 0.613) ^ 2 = 0.7 ^ 2 -/ norm_num
  have tr := norm_sub_le_norm_sub_add_norm_sub cA x cB
  --> tr : ‖cA - cB‖ ≤ ‖cA - x‖ + ‖x - cB‖
  rw [d,norm_sub_rev cA] at tr
  --> tr : 0.7 ≤ ‖x - cA‖ + ‖x - cB‖
  have k := chks (n:=12) (p:=pc 0 (2/3) (pa (pm [31/10,0,0,0,0,0,44] (pa (ps (7/10) iS) [0,0,-1])) (ps (-2) iS))) (by decide +kernel) (3/2*z) (by linarith) (by linarith)
  --> k : 0 ≤ ev (pc 0 (2 / 3) (pa (pm [31 / 10, 0, 0, 0, 0, 0, 44] (pa (ps (7 / 10) iS) [0, 0, -1])) (ps (-2) iS))) (3 / 2 * z)
  rw [evc,show ((0:ℚ):ℝ)+(2/3:ℚ)*(3/2*z)=z by push_cast; ring] at k
  --> k : 0 ≤ ev (pa (pm [31 / 10, 0, 0, 0, 0, 0, 44] (pa (ps (7 / 10) iS) [0, 0, -1])) (ps (-2) iS)) z
  have k2 : 0≤(31/10+44*z^6)*(7/10-s)-2 := by
    refine (mul_nonneg k (show 0≤ s/z^2 by positivity)).trans_eq ?_
    --> ⊢ ev (pa (pm [31 / 10, 0, 0, 0, 0, 0, 44] (pa (ps (7 / 10) iS) [0, 0, -1])) (ps (-2) iS)) z * (s / z ^ 2) = …
    simp [eva,evm,evs,ev,e]; field_simp; /-> ⊢ (31 + 10 * z ^ 6 * 44) * (7 + -(10 * s)) + -(10 ^ 2 * 2) = (31 + 10 * z ^ 6 * 44) * (7 - 10 * s) - 10 ^ 2 * 2 -/ ring
  have k3 : 2≤(31/10+44*z^6)*‖x-cB‖ := (sub_nonneg.1 k2).trans (by gcongr; /-> ⊢ 7 / 10 - s ≤ ‖x - cB‖ -/ linarith)
  have : 2*co cB x≤31/10+44*z^6 := mul_inv_le_of_le_mul₀ (by positivity) (by positivity) k3
  nlinarith only [this,f,sq_nonneg (co cB x)]
lemma siB {r s a F : ℝ} (hr : 0<r) (l : r≤ s) (e : r^2=s^2-a^2) (f : 0≤F) : 14*r⁻¹*F ≤ 14*F/s+r⁻¹^2/16000+784000*F^2*(a^2/s^2) := by
  have s0 := hr.trans_le l
  --> s0 : 0 < s
  have l' := sub_nonneg.2 l
  --> l' : 0 ≤ s - r
  have : 0≤(r⁻¹-112000*F*a^2/s^2)^2/16000+784000*F^2*a^2*r^2/s^4+14*F*(s-r)/s^2 := by positivity
  rw [← sub_nonneg]; refine this.trans_eq ?_; rw [show a^2=s^2-r^2 by linarith]; field_simp; /-> ⊢ (s ^ 2 - r * 112000 * F * (s ^ 2 - r ^ 2)) ^ 2 + r ^ 4 * F ^ 2 * (s ^ 2 - r ^ 2) * 16000 * 784000 + r ^ 2 * F * s ^ 2 * 16000 * 14 * (s - r) = s ^ 2 * (s * (r ^ 2 * F * 16000 * 14 + s) + r ^ 2 * F ^ 2 * (s ^ 2 - r ^ 2) * 16000 * 784000 - r * F * s ^ 2 * 16000 * 14) -/ ring
lemma psd2 {f n g : ℝ} (a : 0≤f) (b : 0≤n) (c : 0≤f*n-g^2) (x y : ℝ) : 0≤f*x^2+2*g*x*y+n*y^2 := by
  rcases a.eq_or_lt with rfl|a
  --> a : 0 ≤ 0;  c : 0 ≤ 0 * n - g ^ 2  ⊢ 0 ≤ 0 * x ^ 2 + 2 * g * x * y + n * y ^ 2
  · obtain rfl : g=0 := by nlinarith
    --> ⊢ 0 ≤ 0 * x ^ 2 + 2 * 0 * x * y + n * y ^ 2
    simp; /-> ⊢ 0 ≤ n * y ^ 2 -/ positivity
  --> a : 0 < f
  · apply nonneg_of_mul_nonneg_right _ a
    --> ⊢ 0 ≤ f * (f * x ^ 2 + 2 * g * x * y + n * y ^ 2)
    nlinarith [sq_nonneg (f*x+g*y),mul_nonneg c (sq_nonneg y)]
lemma certOB {I C P G N} (h : Cert I C P G N) : ∀ᶠ a in 𝓝[>] (0:ℝ), OB I C fun x => spike a ‖x-cA‖ := by
  obtain ⟨h1,h2,h3,h4,h5,h6⟩ := h
  --> h1 : PP P;  h2 : PP N;  h3 : PP (pa (pm P N) (ps (-1) (pm G G)));  h4 : PP (pA I C P G N)
  --> h5 : PP (pc (2 / 3) (1 / 3) (pa [0, 0, 3 / 400] (ps (-1) (pF P))))
  --> h6 : 0 < List.headD (pm iS (pm iS (pB P G))) 0
  obtain ⟨M,hM⟩ := rfL 10 _ h6
  --> M : ℝ;  hM : ∀ (s : ℝ), 0 < s → M ≤ rf 10 (pm iS (pm iS (pB P G))) s
  have : ∀ᶠ a : ℝ in 𝓝 0, -1<a^2*M := ContinuousAt.eventually_lt (by fun_prop) (by fun_prop) (by simp)
  filter_upwards [self_mem_nhdsWithin,nhdsWithin_le_nhds this] with a (ha : 0<a) (am : -1<a^2*M)
  --> a : ℝ;  ha : 0 < a;  am : -1 < a ^ 2 * M
  have eF (s) (h : 0<s) : rf 2 (pF P) s=rf 2 P s+1/1000 := by
    have := (zzp h).1
    --> this : 0 < zz s
    simp [rf,pF,eva,ev]; /-> ⊢ (ev P (zz s) + zz s * (zz s * 1000⁻¹)) / zz s ^ 2 = ev P (zz s) / zz s ^ 2 + 1000⁻¹ -/ field_simp
  have po {p} (h : PP p) (k) {s} (hs : 0<s) : 0≤rf k p s := div_nonneg (h _ (zzp hs).1.le (zzp hs).2.1.le) (pow_pos (zzp hs).1 k).le
  have Fs : ContDiff ℝ (⊤:ℕ∞) _ := (rfR 1 (pF P)).sm ha cA
  --> Fs : ContDiff ℝ ↑⊤ fun x => rf (1 + 1) (pF P) (sg a cA x)
  refine ⟨_,⟨Fs,fun x => by linarith [eF _ (sg0 ha cA x),po h1 2 (sg0 ha cA x)],rfM _ ha _⟩,fun u h => ?_⟩
  --> u : Space → ℝ;  h : Ts u
  --> ⊢ 0 ≤ ∫ (x : Space), (∑ k, D (ee k) u x * (D (ee k) (fun x => rf (1 + 1) (pF P) (sg a cA x)) x * u x + rf (1 + 1) (pF P) (sg a cA x) * D (ee k) u x)) / 2 + ((U x + ↑I) * rf (1 + 1) (pF P) (sg a cA x) + ↑C - (fun x => spike a ‖x - cA‖) x) * u x ^ 2
  have mc : Continuous fun x => spike a ‖x-cA‖ := by unfold spike; /-> ⊢ Continuous fun x => 3 * a ^ 2 / (4 * Real.pi * √(‖x - cA‖ ^ 2 + a ^ 2) ^ 5) -/ fun_prop (disch:=intros; /-> x✝ : Space  ⊢ 4 * Real.pi * √(‖x✝ - cA‖ ^ 2 + a ^ 2) ^ 5 ≠ 0 -/ positivity)
  have ii (F m : Space → ℝ) (f : ContDiff ℝ (⊤:ℕ∞) F) (mc : Continuous m) : Integrable fun x => (∑ k, D (ee k) u x*(D (ee k) F x*u x+F x*D (ee k) u x))/2+((U x+I)*F x+C-m x)*u x^2 := by
    have := f.continuous
    --> this : Continuous F
    ig h
  refine le_trans (by linarith [hardy h cA,hardy h cB]) (((((h.K.mul (1/2000)).add ((h.W (lik cA 2 (by simp))).mul (-1/16000))).add ((h.W (lik cB 2 (by simp))).mul (-1/16000))).add (((rfR 5 (pQ P G)).div ha cA h).mul (-1))).ae (hi (ii _ _ Fs mc)) ?_)
  --> ⊢ ∀ᵐ (x : Space), 1 / 2000 * ∑ k, D (ee k) u x ^ 2 + -1 / 16000 * (co cA x ^ 2 * u x ^ 2) + -1 / 16000 * (co cB x ^ 2 * u x ^ 2) + -1 * ((3 * rf (5 + 1) (pQ P G) (sg a cA x) + rf (5 + 1) (eu (5 + 1) (pQ P G)) (sg a cA x) / sg a cA x / sg a cA x * ‖x - cA‖ ^ 2) * u x ^ 2 + 2 * rf (5 + 1) (pQ P G) (sg a cA x) * u x * ∑ k, (x.ofLp k - cA.ofLp k) * D (ee k) u x) ≤ …
  filter_upwards [aen cA] with x hx
  --> x : Space;  hx : 0 < ‖x - cA‖  ⊢ … ≤ … + (… - spike a ‖x - cA‖) * u x ^ 2
  have s0 := sg0 ha cA x
  --> s0 : 0 < sg a cA x
  have r := sgr a cA x
  --> r : ‖x - cA‖ ≤ sg a cA x
  have r2 := sg2 a cA x
  --> r2 : ‖x - cA‖ ^ 2 = sg a cA x ^ 2 - a ^ 2
  have sp : spike a ‖x-cA‖ ≤ 23874/100000*(a^2/sg a cA x^5) := by
    calc _ = 3/(4*Real.pi)*(a^2/sg a cA x^5) := by unfold spike sg; /-> ⊢ 3 * a ^ 2 / (4 * Real.pi * √(‖x - cA‖ ^ 2 + a ^ 2) ^ 5) = 3 / (4 * Real.pi) * (a ^ 2 / √(‖x - cA‖ ^ 2 + a ^ 2) ^ 5) -/ ring
      _ ≤ _ := mul_le_mul_of_nonneg_right (by rw [div_le_iff₀ (by positivity)]; linarith [Real.pi_gt_d6]) (by positivity)
  simp only [(rfR 1 (pF P)).dd ha,Nat.reduceAdd]
  --> ⊢ … + -1 * ((3 * rf 6 (pQ P G) (sg a cA x) + rf 6 (eu 6 (pQ P G)) (sg a cA x) / sg a cA x / sg a cA x * ‖x - cA‖ ^ 2) * u x ^ 2 + 2 * rf 6 (pQ P G) (sg a cA x) * u x * …) ≤ (∑ x_1, D (ee x_1) u x * (rf 2 (eu 2 (pF P)) (sg a cA x) / sg a cA x / sg a cA x * (x.ofLp x_1 - cA.ofLp x_1) * u x + rf 2 (pF P) (sg a cA x) * D (ee x_1) u x)) / 2 + ((U x + ↑I) * rf 2 (pF P) (sg a cA x) + ↑C - spike a ‖x - cA‖) * u x ^ 2
  generalize sg a cA x=s at *
  --> s : ℝ;  s0 : 0 < s;  r : ‖x - cA‖ ≤ s;  r2 : ‖x - cA‖ ^ 2 = s ^ 2 - a ^ 2
  --> sp : spike a ‖x - cA‖ ≤ 23874 / 100000 * (a ^ 2 / s ^ 5)
  --> ⊢ … + -1 * ((3 * rf 6 (pQ P G) s + rf 6 (eu 6 (pQ P G)) s / s / s * ‖x - cA‖ ^ 2) * u x ^ 2 + 2 * rf 6 (pQ P G) s * u x * …) ≤ (∑ x_1, D (ee x_1) u x * (rf 2 (eu 2 (pF P)) s / s / s * (x.ofLp x_1 - cA.ofLp x_1) * u x + rf 2 (pF P) s * D (ee x_1) u x)) / 2 + ((U x + ↑I) * rf 2 (pF P) s + ↑C - spike a ‖x - cA‖) * u x ^ 2
  obtain ⟨z0,z1,e⟩ := zzp s0
  --> z0 : 0 < zz s;  z1 : zz s < 1;  e : ev iS (zz s) = zz s ^ 2 / s
  have F0 : 0≤rf 2 (pF P) s := by linarith [eF _ s0,po h1 2 s0]
  have he := heB s0 r F0 (fun t => by
    --> t : 2 / 3 ≤ zz s  ⊢ rf 2 (pF P) s ≤ 3 / 400
    have := h5 (3*zz s-2) (by linarith) (by linarith)
    --> this : 0 ≤ ev (pc (2 / 3) (1 / 3) (pa [0, 0, 3 / 400] (ps (-1) (pF P)))) (3 * zz s - 2)
    rw [evc,show ((2/3:ℚ):ℝ)+(1/3:ℚ)*(3*zz s-2)=zz s by push_cast; ring] at this
    --> this : 0 ≤ ev (pa [0, 0, 3 / 400] (ps (-1) (pF P))) (zz s)
    simp [eva,evs,ev] at this
    --> this : ev (pF P) (zz s) ≤ zz s * (zz s * (3 / 400))
    rw [rf,div_le_iff₀ (by positivity)]; /-> ⊢ ev (pF P) (zz s) ≤ 3 / 400 * zz s ^ 2 -/ linarith)
  --> he : 2 * co cB x * rf 2 (pF P) s ≤ co cB x ^ 2 / 16000 + (31 / 10 + 44 * zz s ^ 6) * rf 2 (pF P) s + 1
  have si := siB hx r r2 F0
  --> si : 14 * ‖x - cA‖⁻¹ * rf 2 (pF P) s ≤ 14 * rf 2 (pF P) s / s + ‖x - cA‖⁻¹ ^ 2 / 16000 + 784000 * rf 2 (pF P) s ^ 2 * (a ^ 2 / s ^ 2)
  have q (k) := psd2 (g:=-rf 2 G s) (po h1 2 s0) (po h2 2 s0) ((po h3 4 s0).trans_eq (by simp [rf,eva,evm,evs]; ring)) (D (ee k) u x) (-u x*(x k-cA k)/s)
  --> q : ∀ (k : Fin 3), 0 ≤ rf 2 P s * D (ee k) u x ^ 2 + 2 * -rf 2 G s * D (ee k) u x * (-u x * (x.ofLp k - cA.ofLp k) / s) + rf 2 N s * (-u x * (x.ofLp k - cA.ofLp k) / s) ^ 2
  have eQ : rf 6 (pQ P G) s=rf 2 G s/s/2-rf 2 (eu 2 (pF P)) s/s^2/4 := by
    simp [rf,pQ,eva,evm,evs,ev,e]; field_simp; /-> ⊢ s * ev G (zz s) * 4 + -(2 * ev (eu 2 (pF P)) (zz s)) = s * ev G (zz s) * 4 - 2 * ev (eu 2 (pF P)) (zz s) -/ ring
  have A : 0≤3*rf 6 (pQ P G) s+rf 6 (eu 6 (pQ P G)) s-rf 2 N s/2+C-2+(I-31/10-44*zz s^6-14/s)*rf 2 (pF P) s := (po h4 6 s0).trans_eq (by
    --> ⊢ rf 6 (pA I C P G N) s = 3 * rf 6 (pQ P G) s + rf 6 (eu 6 (pQ P G)) s - rf 2 N s / 2 + ↑C - 2 + (↑I - 31 / 10 - 44 * zz s ^ 6 - 14 / s) * rf 2 (pF P) s
    simp [rf,pA,eva,evm,evs,ev,e]; field_simp; ring)
  have B : M≤(-rf 6 (eu 6 (pQ P G)) s-784000*rf 2 (pF P) s^2-23874/100000/s^3)/s^2 := (hM s s0).trans_eq (by
    --> ⊢ rf 10 (pm iS (pm iS (pB P G))) s = (-rf 6 (eu 6 (pQ P G)) s - 784000 * rf 2 (pF P) s ^ 2 - 23874 / 100000 / s ^ 3) / s ^ 2
    simp [rf,pB,eva,evm,evs,ev,e]; field_simp; /-> ⊢ -(s ^ 3 * ev (eu 6 (pQ P G)) (zz s) * 100000) + zz s ^ 2 * (-(s ^ 3 * 784000 * ev (pF P) (zz s) ^ 2 * 100000) + -(zz s ^ 4 * 23874)) = s ^ 3 * 100000 * (-ev (eu 6 (pQ P G)) (zz s) - zz s ^ 2 * 784000 * ev (pF P) (zz s) ^ 2) - zz s ^ 6 * 23874 -/ ring)
  have th : ‖x-cA‖^2/s^2=1-a^2/s^2 := by rw [r2]; /-> ⊢ (s ^ 2 - a ^ 2) / s ^ 2 = 1 - a ^ 2 / s ^ 2 -/ field_simp
  have n : 0≤rf 2 N s*(a^2/s^2) := mul_nonneg (po h2 2 s0) (by positivity)
  rw [← co] at si
  --> si : 14 * co cA x * rf 2 (pF P) s ≤ 14 * rf 2 (pF P) s / s + co cA x ^ 2 / 16000 + …
  linear_combination (norm:=skip) u x^2*(A+a^2*B+am.le+he+si+sp+n/2)+(q 0+q 1+q 2)/2-(∑ k, D (ee k) u x^2)/2*eF s s0-2*u x*(∑ k, (x k-cA k)*D (ee k) u x)*eQ-u x^2*(rf 6 (eu 6 (pQ P G)) s-rf 2 N s/2)*th
  simp only [U,nsq,Fin.sum_univ_three]; apply le_of_eq; ring
end
end
noncomputable section
open Filter Topology
notation "WF" => (X 3 → ℝ)
def ek {n} (i : Fin n) (k : Fin 3) : X n := Pi.single i (ee k)
def bd (u v : WF) (x : X 3) := (∑ i, ∑ k, D (ek i k) u x*D (ek i k) v x)/2+V3 x*(u x*v x)
def BB (u v : WF) := ∫ x, bd u v x
def NN (u : WF) := ∫ x, u x^2
def KK (i : Fin 3) (u : WF) := ∫ x, ∑ k, D (ek i k) u x^2
def HH (u : WF) := KK 0 u+KK 1 u+KK 2 u+NN u
def sw (i j : Fin 3) (u : WF) : WF := fun x => u (x ∘ Equiv.swap i j)
variable {u v w : WF}
lemma Ts.B (h : Ts u) (g : Ts v) : HI volume (bd u v) (BB u v) := hi (μ:=volume) (by
  --> ⊢ Integrable (bd u v) volume
  have : ContDiff ℝ (⊤:ℕ∞) v := g.s
  have := g.s.continuous
  --> this : Continuous v
  unfold bd; /-> ⊢ Integrable (fun x => (∑ i, ∑ k, D (ek i k) u x * D (ek i k) v x) / 2 + V3 x * (u x * v x)) volume -/ ig h)
lemma Ts.n (h : Ts u) : HI volume (fun x => u x^2) (NN u) := hi (μ:=volume) (by ig h)
lemma Ts.kk (h : Ts u) (i) : HI volume (fun x => ∑ k, D (ek i k) u x^2) (KK i u) := hi (μ:=volume) (by ig h)
lemma Ts.m (h : Ts u) (l : LocallyIntegrable w) : HI volume (fun x => w x*u x^2) (mean w u) := hi (μ:=volume) (by ig h)
lemma NN0 (u) : 0≤NN u := by unfold NN; /-> ⊢ 0 ≤ ∫ (x : X 3), u x ^ 2 -/ positivity
lemma KK0 (i u) : 0≤KK i u := by unfold KK; /-> ⊢ 0 ≤ ∫ (x : X 3), ∑ k, D (ek i k) u x ^ 2 -/ positivity
lemma Bs (u v) : BB u v=BB v u := by simp only [BB,bd,mul_comm]
lemma Bl (h : Ts u) (g : Ts v) (f : Ts w) (a b) : BB (lc a b u v) w=a*BB u w+b*BB v w :=
  (((h.B f).mul a).add ((g.B f).mul b)).eq fun x => by simp only [bd,Dlc h.s g.s,lc,Fin.sum_univ_three]; ring
lemma Bq (h : Ts u) (g : Ts v) (a b) : BB (lc a b u v) (lc a b u v)=a^2*BB u u+2*a*b*BB u v+b^2*BB v v := by
  rw [Bl h g (h.lin g a b),Bs u,Bs v,Bl h g h,Bl h g g,Bs v u]; /-> ⊢ a * (a * BB u u + b * BB u v) + b * (a * BB u v + b * BB v v) = … -/ ring
lemma isw (i j) (f : WF) : ∫ x, sw i j f x=∫ x, f x :=
  (volume_measurePreserving_piCongrLeft (fun _ => Space) (Equiv.swap i j)).symm.integral_comp' f
lemma Ts.swp (h : Ts u) (i j) : Ts (sw i j u) :=
  ⟨h.s.comp (contDiff_pi.2 fun k => contDiff_apply ℝ Space _),h.k.comp_homeomorph (Homeomorph.piCongrLeft (Y:=fun _ => Space) (Equiv.swap i j)).symm⟩
lemma sw2 (i j u) : sw i j (sw i j u)=u := by ext x; /-> x : X 3  ⊢ sw i j (sw i j u) x = u x -/ simp [sw,Function.comp_def]
lemma Dsw (h : Ts u) (i j l k x) : D (ek l k) (sw i j u) x=D (ek (Equiv.swap i j l) k) u (x ∘ Equiv.swap i j) := by
  refine (Deq (h.swp i j).s h.s 1 fun t => ?_).trans (one_mul _)
  --> t : ℝ  ⊢ sw i j u (x + t • ek l k) = 1 * u (x ∘ ⇑(Equiv.swap i j) + t • ek ((Equiv.swap i j) l) k)
  rw [one_mul,sw]; congr 1; funext m; /-> m : Fin 3  ⊢ ((x + t • ek l k) ∘ ⇑(Equiv.swap i j)) m = (x ∘ ⇑(Equiv.swap i j) + t • ek ((Equiv.swap i j) l) k) m -/ simp [ek,Pi.single_apply,Equiv.swap_apply_eq_iff]
lemma Vsw (i j : Fin 3) (x : X 3) : V3 (x ∘ Equiv.swap i j)=V3 x := by
  fin_cases i <;> fin_cases j <;> simp [V3,VR,Equiv.swap_apply_def,co,norm_sub_rev (x 1) (x 0),norm_sub_rev (x 2) (x 0),norm_sub_rev (x 2) (x 1)] <;> ring
lemma Bsw (h : Ts u) (g : Ts v) (i j) : BB (sw i j u) (sw i j v)=BB u v := by
  rw [BB,BB,← isw i j (bd u v)]; congr 1; ext x
  --> x : X 3  ⊢ bd (sw i j u) (sw i j v) x = sw i j (bd u v) x
  simp only [bd,Dsw h,Dsw g,sw,Vsw]
  --> ⊢ (∑ x_1, ∑ x_2, D (ek ((Equiv.swap i j) x_1) x_2) u (x ∘ ⇑(Equiv.swap i j)) * D (ek ((Equiv.swap i j) x_1) x_2) v (x ∘ ⇑(Equiv.swap i j))) / 2 + V3 x * (u (x ∘ ⇑(Equiv.swap i j)) * v (x ∘ ⇑(Equiv.swap i j))) = (∑ i_1, ∑ k, D (ek i_1 k) u (x ∘ ⇑(Equiv.swap i j)) * D (ek i_1 k) v (x ∘ ⇑(Equiv.swap i j))) / 2 + V3 x * (u (x ∘ ⇑(Equiv.swap i j)) * v (x ∘ ⇑(Equiv.swap i j)))
  rw [Equiv.sum_comp (Equiv.swap i j) fun l => ∑ k, D (ek l k) u (x ∘ Equiv.swap i j)*D (ek l k) v (x ∘ Equiv.swap i j)]
lemma Nsw (i j u) : NN (sw i j u)=NN u := isw i j fun x => u x^2
lemma fub (i : Fin 3) (h : Integrable w) : (∫ x, w x)=∫ y : X 2, ∫ x : Space, w (i.insertNth x y) := by
  have m := (volume_preserving_piFinSuccAbove (fun _ => Space) i).symm
  --> m : MeasurePreserving (⇑(MeasurableEquiv.piFinSuccAbove (fun x => Space) i).symm) volume volume
  rw [← m.integral_comp']; /-> ⊢ ∫ (x : Space × (Fin 2 → Space)), w ((MeasurableEquiv.piFinSuccAbove (fun x => Space) i).symm x) ∂volume = … -/ exact integral_prod_symm _ (m.integrable_comp_of_integrable h)
lemma fub' (i : Fin 3) (h : Integrable w) : (∫ x, w x)=∫ x : Space, ∫ y : X 2, w (i.insertNth x y) := by
  have m := (volume_preserving_piFinSuccAbove (fun _ => Space) i).symm
  --> m : MeasurePreserving (⇑(MeasurableEquiv.piFinSuccAbove (fun x => Space) i).symm) volume volume
  rw [← m.integral_comp']; exact integral_prod _ (m.integrable_comp_of_integrable h)
lemma slice (i : Fin 3) (h : Integrable w) (p : ∀ z, 0≤∫ x, w (Function.update z i x)) : 0≤∫ x, w x := by
  rw [fub i h]; /-> ⊢ 0 ≤ ∫ (y : X 2) (x : Space), w (i.insertNth x y) -/ exact integral_nonneg fun y => by simpa using p (i.insertNth 0 y)
lemma Ts.up (h : Ts u) (z i) : Ts fun x => u (Function.update z i x) :=
  ⟨h.s.comp (contDiff_update _ z i),h.k.comp_isClosedEmbedding (isClosedEmbedding_update z i)⟩
lemma Dup (h : Ts u) (z i k x) : D (ek i k) u (Function.update z i x)=D (ee k) (fun x => u (Function.update z i x)) x := by
  refine (Deq h.s (h.up z i).s 1 fun t => ?_).trans (one_mul _)
  --> t : ℝ  ⊢ u (Function.update z i x + t • ek i k) = 1 * u (Function.update z i (x + t • ee k))
  rw [one_mul]; congr 1; funext m; /-> m : Fin 3  ⊢ (Function.update z i x + t • ek i k) m = Function.update z i (x + t • ee k) m -/ by_cases e : m=i <;> simp [ek,e]
lemma c3 (h : Ts u) (i : Fin 3) (l : LocallyIntegrable w) (e : ∀ z, ∃ c, ∀ x, w (Function.update z i x)=co c x) : 0≤ mean w u ∧ 64*mean w u≤KK i u+1024*NN u := by
  constructor
  --> ⊢ 0 ≤ mean w u
  · refine slice i (h.m l).1 fun z => ?_
    --> z : Fin 3 → Space  ⊢ 0 ≤ ∫ (x : Space), w (Function.update z i x) * u (Function.update z i x) ^ 2
    obtain ⟨c,e⟩ := e z
    --> c : Space;  e : ∀ (x : Space), w (Function.update z i x) = co c x
    simp only [e]; /-> ⊢ 0 ≤ ∫ (x : Space), co c x * u (Function.update z i x) ^ 2 -/ exact C10 ..
  --> ⊢ 64 * mean w u ≤ KK i u + 1024 * NN u
  have a := ((h.kk i).add (h.n.mul 1024)).add ((h.m l).mul (-64))
  --> a : HI volume (fun x => ∑ k, D (ek i k) u x ^ 2 + 1024 * u x ^ 2 + -64 * (w x * u x ^ 2)) (KK i u + 1024 * NN u + -64 * mean w u)
  have := slice i a.1 fun z => by
    --> z : Fin 3 → Space
    --> ⊢ 0 ≤ ∫ (x : Space), ∑ k, D (ek i k) u (Function.update z i x) ^ 2 + 1024 * u (Function.update z i x) ^ 2 + -64 * (w (Function.update z i x) * u (Function.update z i x) ^ 2)
    obtain ⟨c,e⟩ := e z
    --> c : Space;  e : ∀ (x : Space), w (Function.update z i x) = co c x
    have g := h.up z i
    --> g : Ts fun x => u (Function.update z i x)
    simp only [e,Dup h]
    --> ⊢ 0 ≤ ∫ (x : Space), ∑ x_1, D (ee x_1) (fun x => u (Function.update z i x)) x ^ 2 + … + -64 * (co c x * u (Function.update z i x) ^ 2)
    rw [((g.K.add (g.N.mul 1024)).add ((g.C c).mul (-64))).2]; /-> ⊢ 0 ≤ ((K1 fun x => u (Function.update z i x)) + 1024 * N1 fun x => u (Function.update z i x)) + -64 * C1 c fun x => u (Function.update z i x) -/ linarith [coul g c 32 (by simp)]
  --> this : 0 ≤ ∫ (x : X 3), ∑ k, D (ek i k) u x ^ 2 + 1024 * u x ^ 2 + -64 * (w x * u x ^ 2)
  rw [a.2] at this; /-> this : 0 ≤ KK i u + 1024 * NN u + -64 * mean w u -/ linarith
def LL := 100000+|nuclearRepulsion nuclei-E0|
lemma LL0 : 0<LL := by unfold LL; /-> ⊢ 0 < 100000 + |nuclearRepulsion nuclei - E0| -/ positivity
lemma Bb (h : Ts u) : HH u/4-LL*NN u≤BB u u ∧ BB u u≤LL*HH u := by
  have a (i c) := c3 h i (liN i c) fun z => ⟨c,by simp⟩
  --> a : ∀ (i : Fin 3) (c : Space), 0 ≤ mean (fun x => co c (x i)) u ∧ 64 * mean (fun x => co c (x i)) u ≤ KK i u + 1024 * NN u
  have b (i j : Fin 3) (n : j≠i) := c3 h i (liE i j n) fun z => ⟨z j,by simp [n]⟩
  --> b : ∀ (i j : Fin 3), j ≠ i → 0 ≤ mean (fun x => co (x j) (x i)) u ∧ 64 * mean (fun x => co (x j) (x i)) u ≤ KK i u + 1024 * NN u
  have o (i) := (((h.kk i).mul (1/2)).add ((h.m (liN i cA)).mul (-14))).add ((h.m (liN i cB)).mul (-2))
  --> o : ∀ (i : Fin 3), HI volume (fun x => 1 / 2 * ∑ k, D (ek i k) u x ^ 2 + -14 * (co cA (x i) * u x ^ 2) + -2 * (co cB (x i) * u x ^ 2)) (1 / 2 * KK i u + -14 * mean (fun x => co cA (x i)) u + -2 * mean (fun x => co cB (x i)) u)
  have e : BB u u=_ := (((((((o 0).add (o 1)).add (o 2)).add (h.m (liE 2 1 (by decide)))).add (h.m (liE 0 1 (by decide)))).add (h.m (liE 0 2 (by decide)))).add (h.n.mul (nuclearRepulsion nuclei-E0))).eq fun x => by
    --> x : X 3  ⊢ (long)
    simp only [bd,V3,VR,U,Fin.sum_univ_three]; ring
  have p := mul_le_mul_of_nonneg_right (le_abs_self (nuclearRepulsion nuclei-E0)) (NN0 u)
  --> p : (nuclearRepulsion nuclei - E0) * NN u ≤ |nuclearRepulsion nuclei - E0| * NN u
  have q := mul_le_mul_of_nonneg_right (neg_abs_le (nuclearRepulsion nuclei-E0)) (NN0 u)
  --> q : -|nuclearRepulsion nuclei - E0| * NN u ≤ (nuclearRepulsion nuclei - E0) * NN u
  have := KK0 0 u; have := KK0 1 u; have := KK0 2 u; have := NN0 u
  --> this✝² : 0 ≤ KK 0 u;  this✝¹ : 0 ≤ KK 1 u;  this✝ : 0 ≤ KK 2 u;  this : 0 ≤ NN u
  have : 0≤|nuclearRepulsion nuclei-E0| *(KK 0 u+KK 1 u+KK 2 u) := by positivity
  have := a 0 cA; have := a 1 cA; have := a 2 cA; have := a 0 cB; have := a 1 cB; have := a 2 cB
  --> this✝⁴ : 0 ≤ mean (fun x => co cA (x 0)) u ∧ 64 * mean (fun x => co cA (x 0)) u ≤ KK 0 u + 1024 * NN u
  --> this✝³ : 0 ≤ mean (fun x => co cA (x 1)) u ∧ 64 * mean (fun x => co cA (x 1)) u ≤ KK 1 u + 1024 * NN u
  --> this✝² : 0 ≤ mean (fun x => co cA (x 2)) u ∧ 64 * mean (fun x => co cA (x 2)) u ≤ KK 2 u + 1024 * NN u
  --> this✝¹ : 0 ≤ mean (fun x => co cB (x 0)) u ∧ 64 * mean (fun x => co cB (x 0)) u ≤ KK 0 u + 1024 * NN u
  --> this✝ : 0 ≤ mean (fun x => co cB (x 1)) u ∧ 64 * mean (fun x => co cB (x 1)) u ≤ KK 1 u + 1024 * NN u
  --> this : 0 ≤ mean (fun x => co cB (x 2)) u ∧ 64 * mean (fun x => co cB (x 2)) u ≤ KK 2 u + 1024 * NN u
  have := b 2 1 (by decide); have := b 0 1 (by decide); have := b 0 2 (by decide)
  --> this✝¹ : 0 ≤ mean (fun x => co (x 1) (x 2)) u ∧ 64 * mean (fun x => co (x 1) (x 2)) u ≤ KK 2 u + 1024 * NN u
  --> this✝ : 0 ≤ mean (fun x => co (x 1) (x 0)) u ∧ 64 * mean (fun x => co (x 1) (x 0)) u ≤ KK 0 u + 1024 * NN u
  --> this : 0 ≤ mean (fun x => co (x 2) (x 0)) u ∧ 64 * mean (fun x => co (x 2) (x 0)) u ≤ KK 0 u + 1024 * NN u
  casesm* _ ∧ _
  --> this : 0 ≤ |nuclearRepulsion nuclei - E0| * (KK 0 u + KK 1 u + KK 2 u)
  --> left✝⁸ : 0 ≤ mean (fun x => co cA (x 0)) u
  --> right✝⁸ : 64 * mean (fun x => co cA (x 0)) u ≤ KK 0 u + 1024 * NN u
  --> left✝⁷ : 0 ≤ mean (fun x => co cA (x 1)) u
  --> right✝⁷ : 64 * mean (fun x => co cA (x 1)) u ≤ KK 1 u + 1024 * NN u
  --> left✝⁶ : 0 ≤ mean (fun x => co cA (x 2)) u
  --> right✝⁶ : 64 * mean (fun x => co cA (x 2)) u ≤ KK 2 u + 1024 * NN u
  --> left✝⁵ : 0 ≤ mean (fun x => co cB (x 0)) u
  --> right✝⁵ : 64 * mean (fun x => co cB (x 0)) u ≤ KK 0 u + 1024 * NN u
  --> left✝⁴ : 0 ≤ mean (fun x => co cB (x 1)) u
  --> right✝⁴ : 64 * mean (fun x => co cB (x 1)) u ≤ KK 1 u + 1024 * NN u
  --> left✝³ : 0 ≤ mean (fun x => co cB (x 2)) u
  --> right✝³ : 64 * mean (fun x => co cB (x 2)) u ≤ KK 2 u + 1024 * NN u
  --> left✝² : 0 ≤ mean (fun x => co (x 1) (x 2)) u
  --> right✝² : 64 * mean (fun x => co (x 1) (x 2)) u ≤ KK 2 u + 1024 * NN u
  --> left✝¹ : 0 ≤ mean (fun x => co (x 1) (x 0)) u
  --> right✝¹ : 64 * mean (fun x => co (x 1) (x 0)) u ≤ KK 0 u + 1024 * NN u
  --> left✝ : 0 ≤ mean (fun x => co (x 2) (x 0)) u
  --> right✝ : 64 * mean (fun x => co (x 2) (x 0)) u ≤ KK 0 u + 1024 * NN u
  unfold HH LL; /-> ⊢ (KK 0 u + KK 1 u + KK 2 u + NN u) / 4 - (100000 + |nuclearRepulsion nuclei - E0|) * NN u ≤ BB u u ∧ BB u u ≤ (100000 + |nuclearRepulsion nuclei - E0|) * (KK 0 u + KK 1 u + KK 2 u + NN u) -/ constructor <;> linarith
abbrev SS := molecule 3 2 nuclei
lemma pau : Pauli 2 u ↔ ∀ x, sw 0 1 u x= -u x := by
  refine ⟨fun h => h 0 1 (by decide) (by decide),fun h i j a b => ?_⟩
  --> h : ∀ (x : X 3), sw 0 1 u x = -u x;  i j : Fin 3;  a : i ≠ j;  b : ↑i < 2 ↔ ↑j < 2
  --> ⊢ ∀ (x : Fin 3 → Space), u (x ∘ ⇑(Equiv.swap i j)) = -u x
  have : Equiv.swap i j=Equiv.swap 0 1 := by revert i j; /-> ⊢ ∀ (i j : Fin 3), i ≠ j → (↑i < 2 ↔ ↑j < 2) → Equiv.swap i j = Equiv.swap 0 1 -/ decide
  rw [this]; /-> ⊢ ∀ (x : Fin 3 → Space), u (x ∘ ⇑(Equiv.swap 0 1)) = -u x -/ exact h
lemma stT (h : SS.IsState u) : Ts u := ⟨h.1,h.2.1⟩
lemma stN (h : SS.IsState u) : NN u=1 := h.2.2.2
lemma stE (h : SS.IsState u) : SS.energy u=BB u u+E0 := by
  have t := stT h
  --> t : Ts u
  refine (((t.B t).add (t.n.mul E0)).eq fun x => ?_).trans (by simp [stN h])
  --> x : X 3  ⊢ kinetic SS.mass u x + SS.potential x * u x ^ 2 = bd u u x + E0 * u x ^ 2
  have a : Finset.Iio (0:Fin 3)=∅ := by decide
  have b : Finset.Iio (1:Fin 3)={0} := by decide
  have c : Finset.Iio (2:Fin 3)={0,1} := by decide
  have : coulomb nuclei x=V3 x+E0-nuclearRepulsion nuclei := by
    unfold V3 VR; generalize nuclearRepulsion nuclei=r
    --> r : ℝ
    --> ⊢ coulomb nuclei x = U (x 1) + U (x 2) + co (x 1) (x 2) + (r - E0) + U (x 0) + co (x 1) (x 0) + co (x 2) (x 0) + E0 - r
    rw [show nuclei=[(14,cA),(2,cB)] from rfl]
    --> ⊢ coulomb [(14, cA), (2, cB)] x = …
    simp only [coulomb,Fin.sum_univ_three,a,b,c]; simp [U,co,norm_sub_rev]; /-> ⊢ -(2 / ‖cB - x 0‖) + -(14 / ‖cA - x 0‖) + (‖x 0 - x 1‖⁻¹ - (14 / ‖cA - x 1‖ + 2 / ‖cB - x 1‖)) + (‖x 0 - x 2‖⁻¹ + ‖x 1 - x 2‖⁻¹ - (14 / ‖cA - x 2‖ + 2 / ‖cB - x 2‖)) = -(14 * ‖cA - x 1‖⁻¹) - 2 * ‖cB - x 1‖⁻¹ + (-(14 * ‖cA - x 2‖⁻¹) - 2 * ‖cB - x 2‖⁻¹) + ‖x 1 - x 2‖⁻¹ + (r - E0) + (-(14 * ‖cA - x 0‖⁻¹) - 2 * ‖cB - x 0‖⁻¹) + ‖x 0 - x 1‖⁻¹ + ‖x 0 - x 2‖⁻¹ + E0 - r -/ ring
  simp only [SS,molecule,kinetic,this,bd,D,ek,ee,Fin.sum_univ_three]; ring
lemma bddE : BddBelow (SS.energy '' {u | SS.IsState u}) := ⟨E0-LL,by
  --> ⊢ E0 - LL ∈ lowerBounds (SS.energy '' {u | SS.IsState u})
  rintro _ ⟨u,h,rfl⟩
  --> u : (Fin 3 → Space) → ℝ;  h : u ∈ {u | SS.IsState u}  ⊢ E0 - LL ≤ SS.energy u
  have := (Bb (stT h)).1
  --> this : HH u / 4 - LL * NN u ≤ BB u u
  rw [HH,stN h] at this; /-> this : (KK 0 u + KK 1 u + KK 2 u + 1) / 4 - LL * 1 ≤ BB u u -/ linarith [stE h,KK0 0 u,KK0 1 u,KK0 2 u]⟩
lemma nrm (h : Ts u) (p : Pauli 2 u) (n : 0<NN u) : ∃ v, SS.IsState v ∧ BB v v=BB u u/NN u ∧ ∀ f, mean f v=mean f u/NN u := by
  obtain ⟨c,e⟩ : ∃ c : ℝ, c^2=(NN u)⁻¹ := ⟨_,Real.sq_sqrt (by positivity)⟩
  have t := h.lin h c 0
  --> t : Ts (lc c 0 u u)
  refine ⟨_,⟨t.s,t.k,fun i j a b x => by simp [lc,p i j a b x],?_⟩,by rw [Bq h h,e]; ring,fun f => ?_⟩
  --> ⊢ ∫ (x : Fin 3 → Space), lc c 0 u u x ^ 2 = 1
  · simp [lc,mul_pow,e,integral_const_mul]; /-> ⊢ (NN u)⁻¹ * ∫ (a : Fin 3 → Space), u a ^ 2 = 1 -/ exact inv_mul_cancel₀ n.ne'
  --> f : (Fin 3 → Space) → ℝ  ⊢ mean f (lc c 0 u u) = mean f u / NN u
  · simp [mean,lc,mul_pow,e,← integral_div]; congr 1; ext x; /-> x : Fin 3 → Space  ⊢ f x * ((NN u)⁻¹ * u x ^ 2) = f x * u x ^ 2 / NN u -/ ring
lemma Bpos (h : Ts u) (p : Pauli 2 u) : 0≤BB u u := by
  by_cases z : ∀ x, u x=0
  --> z : ∀ (x : X 3), u x = 0
  · obtain rfl : u=fun _ => 0 := funext z
    --> h : Ts fun x => 0;  p : Pauli 2 fun x => 0;  z : ∀ (x : X 3), (fun x => 0) x = 0
    --> ⊢ 0 ≤ BB (fun x => 0) fun x => 0
    simp [BB,bd,D]
  --> z : ¬∀ (x : X 3), u x = 0
  obtain ⟨x,z⟩ := not_forall.1 z
  --> x : X 3;  z : ¬u x = 0
  have n : 0<NN u := integral_pos_of_integrable_nonneg_nonzero (x:=x) (h.s.continuous.pow 2) h.n.1 (fun x => sq_nonneg _) (by simpa)
  obtain ⟨v,s,e,_⟩ := nrm h p n
  --> v : (Fin 3 → Space) → ℝ;  s : SS.IsState v;  e : BB v v = BB u u / NN u
  --> right✝ : ∀ (f : (Fin 3 → Space) → ℝ), mean f v = mean f u / NN u
  have : E0≤SS.energy v := csInf_le bddE ⟨v,s,rfl⟩
  have : 0≤BB u u/NN u := by linarith [stE s]
  simpa using (le_div_iff₀ n).1 this
@[simp] lemma s01 (x : X 3) : x ∘ Equiv.swap 0 1=![x 1,x 0,x 2] := by funext i; /-> i : Fin 3  ⊢ (x ∘ ⇑(Equiv.swap 0 1)) i = ![x 1, x 0, x 2] i -/ fin_cases i <;> rfl
@[simp] lemma s02 (x : X 3) : x ∘ Equiv.swap 0 2=![x 2,x 1,x 0] := by funext i; fin_cases i <;> rfl
@[simp] lemma s12 (x : X 3) : x ∘ Equiv.swap 1 2=![x 0,x 2,x 1] := by funext i; fin_cases i <;> rfl
@[simp] lemma eta3 (x : X 3) : ![x 0,x 1,x 2]=x := by funext i; /-> i : Fin (Nat.succ 0).succ.succ  ⊢ ![x 0, x 1, x 2] i = x i -/ fin_cases i <;> rfl
@[simp] lemma eta2 (x : X 2) : ![x 0,x 1]=x := by funext i; /-> i : Fin (Nat.succ 0).succ  ⊢ ![x 0, x 1] i = x i -/ fin_cases i <;> rfl
lemma pau3 (h : Pauli 2 u) (a b c) : u ![b,a,c]= -u ![a,b,c] := by simpa [sw] using pau.1 h ![a,b,c]
def cn (x : Space) (y : X 2) : X 3 := ![x,y 0,y 1]
lemma ins (x : Space) (y : X 2) : (0:Fin 3).insertNth x y=cn x y := by rw [Fin.insertNth_zero']; funext i; /-> i : Fin (2 + 1)  ⊢ Fin.cons x y i = cn x y i -/ fin_cases i <;> rfl
@[simp] lemma cn0 (x y) : cn x y 0=x := rfl
@[simp] lemma cn1 (x y) : cn x y 1=y 0 := rfl
@[simp] lemma cn2 (x y) : cn x y 2=y 1 := rfl
def pr (s : Space → ℝ) (t : X 2 → ℝ) : WF := fun x => s (x 0)*t ![x 1,x 2]
def d2 (I : ℝ) (t : X 2 → ℝ) (y : X 2) := (∑ i, ∑ k, D (ek i k) t y^2)/2+(V2 y-I)*t y^2
lemma prT {s t} (h : Ts s) (g : Ts t) : Ts (pr s t) := by
  refine ⟨(h.s.comp (by fun_prop)).mul (g.s.comp (contDiff_pi.2 fun i => by fin_cases i <;> simp <;> fun_prop)), .intro ((IsCompact.prod h.k g.k).image (f:=fun p => cn p.1 p.2) (by unfold cn; fun_prop)) fun x hx => ?_⟩
  --> x : X 3;  hx : x ∉ (fun p => cn p.1 p.2) '' tsupport s ×ˢ tsupport t  ⊢ pr s t x = 0
  by_contra n
  --> n : ¬pr s t x = 0  ⊢ False
  exact hx ⟨(x 0,![x 1,x 2]),⟨subset_tsupport _ (left_ne_zero_of_mul n),subset_tsupport _ (right_ne_zero_of_mul n)⟩,eta3 x⟩
lemma prE {I s t} (o : Orb I s) (g : Ts t) (p : 0≤BB (pr s t) (pr s t)) : 0≤∫ y, d2 I t y := by
  obtain ⟨h,n,l⟩ := o
  --> h : Ts s;  n : 0 < N1 s;  l : ∀ (y z : Space), K1 s / 2 - 14 * C1 cA s + C1 y s + C1 z s ≤ -I * N1 s
  have T := prT h g
  --> T : Ts (pr s t)
  have a (k x y) : D (ek 0 k) (pr s t) (cn x y)=t y*D (ee k) s x := Deq T.s h.s _ fun r => by simp [pr,ek,mul_comm]
  have b (k x y) : D (ek 1 k) (pr s t) (cn x y)=s x*D (ek 0 k) t y := Deq T.s g.s _ fun r => by rw [← eta2 (y+_)]; /-> k : Fin 3;  x : Space;  y : X 2;  r : ℝ  ⊢ pr s t (cn x y + r • ek 1 k) = s x * t ![(y + r • ek 0 k) 0, (y + r • ek 0 k) 1] -/ simp [pr,ek,-eta2]
  have c (k x y) : D (ek 2 k) (pr s t) (cn x y)=s x*D (ek 1 k) t y := Deq T.s g.s _ fun r => by rw [← eta2 (y+_)]; /-> k : Fin 3;  x : Space;  y : X 2;  r : ℝ  ⊢ pr s t (cn x y + r • ek 2 k) = s x * t ![(y + r • ek 1 k) 0, (y + r • ek 1 k) 1] -/ simp [pr,ek,-eta2]
  have i : Integrable (d2 I t) := by unfold d2; /-> ⊢ Integrable (fun y => (∑ i, ∑ k, D (ek i k) t y ^ 2) / 2 + (V2 y - I) * t y ^ 2) volume -/ ig g
  apply nonneg_of_mul_nonneg_right _ n
  --> ⊢ 0 ≤ N1 s * ∫ (y : X 2), d2 I t y
  rw [BB,fub 0 (T.B T).1] at p
  --> p : 0 ≤ ∫ (y : X 2) (x : Space), bd (pr s t) (pr s t) (Fin.insertNth 0 x y)
  refine p.trans (HI.le (hi ((volume_preserving_piFinSuccAbove (fun _ : Fin 3 => Space) 0).symm.integrable_comp_of_integrable (T.B T).1).integral_prod_right) ((hi i).mul _) fun y => ?_)
  --> y : X 2  ⊢ ∫ (x : Space), bd (pr s t) (pr s t) (Fin.insertNth 0 x y) ≤ N1 s * d2 I t y
  show ∫ x : Space, bd _ _ ((0:Fin 3).insertNth x y) ≤ _
  rw [((h.N.mul (d2 0 t y)).add ((((((h.K.mul (1/2)).add ((h.C cA).mul (-14))).add ((h.C cB).mul (-2))).add (h.C (y 0))).add (h.C (y 1))).mul (t y^2))).eq]
  --> ⊢ d2 0 t y * N1 s + t y ^ 2 * (1 / 2 * K1 s + -14 * C1 cA s + -2 * C1 cB s + C1 (y 0) s + C1 (y 1) s) ≤ N1 s * d2 I t y
  · unfold d2; /-> ⊢ ((∑ i, ∑ k, D (ek i k) t y ^ 2) / 2 + (V2 y - 0) * t y ^ 2) * N1 s + … ≤ N1 s * ((∑ i, ∑ k, D (ek i k) t y ^ 2) / 2 + (V2 y - I) * t y ^ 2) -/ linear_combination t y^2*(l (y 0) (y 1)+2*C10 cB s)
  --> ⊢ ∀ (x : Space), … = d2 0 t y * s x ^ 2 + t y ^ 2 * (1 / 2 * ∑ k, D (ee k) s x ^ 2 + -14 * (co cA x * s x ^ 2) + -2 * (co cB x * s x ^ 2) + co (y 0) x * s x ^ 2 + co (y 1) x * s x ^ 2)
  · intro x; simp only [ins,bd,d2,Fin.sum_univ_three,Fin.sum_univ_two,a,b,c,pr,V3,VR,V2,U,cn0,cn1,cn2,eta2]; /-> x : Space  ⊢ (long) -/ ring
lemma asP (u) : Pauli 2 (lc 1 (-1) u (sw 0 1 u)) := pau.2 fun x => by simp [sw,lc]
lemma ionT {t : X 2 → ℝ} (g : Ts t) (a : ∀ x y, t ![y,x]= -t ![x,y]) : 0≤∫ y, d2 71.99 t y := by
  obtain ⟨s,o⟩ := orbT
  --> s : Space → ℝ;  o : Orb 71.99 s
  have T := prT o.1 g
  --> T : Ts (pr s t)
  apply prE o g; rw [← Bsw T T 0 2]
  --> ⊢ 0 ≤ BB (sw 0 2 (pr s t)) (sw 0 2 (pr s t))
  exact Bpos (T.swp ..) (pau.2 fun x => by simp [sw,pr,Equiv.swap_apply_def,a (x 0) (x 1)])
lemma ionS {t : X 2 → ℝ} (g : Ts t) : 0≤∫ y, d2 (-0.01) t y := by
  obtain ⟨r,_,hr⟩ := g.k.exists_pos_le_norm
  --> r : ℝ;  left✝ : 0 < r;  hr : ∀ (x : X 2), r ≤ ‖x‖ → t x = 0
  obtain ⟨s,o,z⟩ := orbS (r+1)
  --> s : Space → ℝ;  o : Orb (-1e-2) s;  z : ∀ (x : Space), ‖x‖ ≤ r + 1 → s x = 0
  have T := prT o.1 g
  --> T : Ts (pr s t)
  apply prE o g
  --> ⊢ 0 ≤ BB (pr s t) (pr s t)
  have p := Bpos (T.lin (T.swp 0 1) _ _) (asP _)
  --> p : 0 ≤ BB (lc 1 (-1) (pr s t) (sw 0 1 (pr s t))) (lc 1 (-1) (pr s t) (sw 0 1 (pr s t)))
  have : BB (pr s t) (sw 0 1 (pr s t))=0 := integral_eq_zero_of_ae (.of_forall fun x => by
    --> x : X 3  ⊢ bd (pr s t) (sw 0 1 (pr s t)) x = 0 x
    have : x ∉ tsupport (pr s t) ∨ x ∉ tsupport (sw 0 1 (pr s t)) := by
      simp only [notMem_tsupport_iff_eventuallyEq]
      --> ⊢ pr s t =ᶠ[𝓝 x] 0 ∨ sw 0 1 (pr s t) =ᶠ[𝓝 x] 0
      have c := (show Continuous fun x : X 3 => ‖x 0‖ by fun_prop).tendsto x
      --> c : Tendsto (fun x => ‖x 0‖) (𝓝 x) (𝓝 ‖x 0‖)
      rcases lt_or_ge ‖x 0‖ (r+1) with l|l
      --> l : ‖x 0‖ < r + 1
      · left; filter_upwards [c.eventually_lt_const l] with y h; /-> y : X 3;  h : ‖y 0‖ < r + 1  ⊢ pr s t y = 0 y -/ simp [pr,z _ h.le]
      --> l : r + 1 ≤ ‖x 0‖
      · right; filter_upwards [c.eventually_const_lt (show r<_ by linarith)] with y h
        --> y : X 3;  h : r < ‖y 0‖  ⊢ sw 0 1 (pr s t) y = 0 y
        simp [sw,pr,Equiv.swap_apply_def,hr ![y 0,y 2] (h.le.trans (norm_le_pi_norm ![y 0,y 2] 0))]
    rcases this with h|h <;> simp [bd,(Dz h).1,(Dz h).2])
  rw [Bq T (T.swp 0 1),Bsw T T,this] at p; /-> p : 0 ≤ 1 ^ 2 * BB (pr s t) (pr s t) + 2 * 1 * -1 * 0 + (-1) ^ 2 * BB (pr s t) (pr s t) -/ linarith
lemma Ts.rest (h : Ts u) (x) : Ts fun y => u (cn x y) := by
  refine ⟨h.s.comp (contDiff_pi.2 fun i => by fin_cases i <;> simp <;> fun_prop), .intro (IsCompact.image h.k (f:=fun x => ![x 1,x 2]) (by fun_prop)) fun y hy => ?_⟩
  --> y : X 2;  hy : y ∉ (fun x => ![x 1, x 2]) '' tsupport u  ⊢ u (cn x y) = 0
  by_contra n; /-> n : ¬u (cn x y) = 0  ⊢ False -/ exact hy ⟨cn x y,subset_tsupport _ n,by simp⟩
def mu (F : Space → ℝ) (u : WF) : WF := fun x => F (x 0)*u x
lemma sm0 {F : Space → ℝ} (f : Sm F) : Sm fun x : X 3 => F (x 0) := f.comp (by fun_prop)
lemma Dmu {F} (f : Sm F) (h : Ts u) (i k x) : D (ek i k) (mu F u) x=(if i=0 then 1 else 0)*D (ee k) F (x 0)*u x+F (x 0)*D (ek i k) u x := by
  unfold mu; rw [Dmul (sm0 f) h.s,Dline (sm0 f),Dline f]
  --> ⊢ deriv (fun t => F ((x + t • ek i k) 0)) 0 * u x + F (x 0) * D (ek i k) u x = (if i = 0 then 1 else 0) * deriv (fun t => F (x 0 + t • ee k)) 0 * u x + F (x 0) * D (ek i k) u x
  by_cases e : i=0 <;> simp [e,ek]
def Ch (I) (u : WF) := ∀ x, 0≤∫ y, d2 I (fun y => u (cn x y)) y
def M0 (m : Space → ℝ) (u : WF) := mean (fun x => m (x 0)) u
lemma Ts.mi (h : Ts u) {m : Space → ℝ} (c : Continuous m) (i : Fin 3) : HI volume (fun x => m (x i)*u x^2) (M0 m (sw 0 i u)) := by
  refine ⟨(h.m (c.comp (continuous_apply i)).locallyIntegrable).1,?_⟩
  --> ⊢ ∫ (x : X 3), (fun x => m (x i) * u x ^ 2) x = M0 m (sw 0 i u)
  rw [← isw 0 i]; /-> ⊢ ∫ (x : X 3), sw 0 i (fun x => m (x i) * u x ^ 2) x = M0 m (sw 0 i u) -/ simp [M0,mean,sw]
lemma sw00 (u) : sw 0 0 u=u := by ext x; /-> x : X 3  ⊢ sw 0 0 u x = u x -/ simp [sw]
lemma chan {I C m} (o : OB I C m) (mc : Continuous m) : ∃ F, Mult F ∧ ∀ u, Ts u → Ch I u → M0 m u≤C*NN u+BB u (mu F u) := by
  obtain ⟨F,f,o⟩ := o
  --> F : Space → ℝ;  f : Mult F
  --> o : ∀ (u : Space → ℝ), Ts u → 0 ≤ ∫ (x : Space), (∑ k, D (ee k) u x * (D (ee k) F x * u x + F x * D (ee k) u x)) / 2 + ((U x + I) * F x + C - m x) * u x ^ 2
  refine ⟨F,f,fun u h c => ?_⟩
  --> u : X 3 → ℝ;  h : Ts u;  c : Ch I u
  have fs : ContDiff ℝ (⊤:ℕ∞) F := f.1
  have fc := fs.continuous
  --> fc : Continuous F
  have i : Integrable fun x : X 3 => (∑ k, D (ek 0 k) u x*(D (ee k) F (x 0)*u x+F (x 0)*D (ek 0 k) u x))/2+((U (x 0)+I)*F (x 0)+C-m (x 0))*u x^2 := by ig h
  have j : Integrable fun x : X 3 => F (x 0)*(((∑ k, D (ek 1 k) u x^2)+∑ k, D (ek 2 k) u x^2)/2+(VR x-I)*u x^2) := by ig h
  have p := slice 0 i fun z => by simpa only [Dup h,Function.update_self] using o _ (h.up z 0)
  --> p : 0 ≤ ∫ (x : X 3), (∑ k, D (ek 0 k) u x * (D (ee k) F (x 0) * u x + F (x 0) * D (ek 0 k) u x)) / 2 + ((U (x 0) + I) * F (x 0) + C - m (x 0)) * u x ^ 2
  have q := le_of_le_of_eq (integral_nonneg fun x => by
    --> x : Space
    --> ⊢ 0 x ≤ ∫ (y : X 2), F (Fin.insertNth 0 x y 0) * ((∑ k, D (ek 1 k) u (Fin.insertNth 0 x y) ^ 2 + ∑ k, D (ek 2 k) u (Fin.insertNth 0 x y) ^ 2) / 2 + (VR (Fin.insertNth 0 x y) - I) * u (Fin.insertNth 0 x y) ^ 2)
    have d (i : Fin 2) (k y) : D (ek i k) (fun y => u (cn x y)) y=1*D (ek i.succ k) u (cn x y) := Deq (h.rest x).s h.s 1 fun t => by
      --> i : Fin 2;  k : Fin 3;  y : X 2;  t : ℝ
      --> ⊢ u (cn x (y + t • ek i k)) = 1 * u (cn x y + t • ek i.succ k)
      rw [one_mul]; congr 1; funext l; /-> l : Fin 3  ⊢ cn x (y + t • ek i k) l = (cn x y + t • ek i.succ k) l -/ fin_cases i <;> fin_cases l <;> simp [ek]
    simp only [ins,cn0,integral_const_mul]
    --> ⊢ 0 x ≤ F x * ∫ (a : X 2), (∑ x_1, D (ek 1 x_1) u (cn x a) ^ 2 + ∑ x_1, D (ek 2 x_1) u (cn x a) ^ 2) / 2 + (VR (cn x a) - I) * u (cn x a) ^ 2
    exact mul_nonneg (f.2.1 x) (by simpa [d2,d,VR,V2] using c x)) (fub' 0 j).symm
  --> q : 0 ≤ ∫ (x : X 3), F (x 0) * ((∑ k, D (ek 1 k) u x ^ 2 + ∑ k, D (ek 2 k) u x ^ 2) / 2 + (VR x - I) * u x ^ 2)
  have := (((hi i).add (hi j)).add (h.mi mc 0)).le ((h.n.mul C).add (h.B (v:=mu F u) (h.mul (sm0 fs)))) fun x => by
    --> x : X 3
    --> ⊢ (∑ k, D (ek 0 k) u x * (D (ee k) F (x 0) * u x + F (x 0) * D (ek 0 k) u x)) / 2 + ((U (x 0) + I) * F (x 0) + C - m (x 0)) * u x ^ 2 + F (x 0) * ((∑ k, D (ek 1 k) u x ^ 2 + ∑ k, D (ek 2 k) u x ^ 2) / 2 + (VR x - I) * u x ^ 2) + m (x 0) * u x ^ 2 ≤ C * u x ^ 2 + bd u (mu F u) x
    have := mul_nonneg (mul_nonneg (add_nonneg (co0 (x 1) (x 0)) (co0 (x 2) (x 0))) (f.2.1 (x 0))) (sq_nonneg (u x))
    --> this : 0 ≤ (co (x 1) (x 0) + co (x 2) (x 0)) * F (x 0) * u x ^ 2
    simp [bd,Dmu fs h,mu,V3,Fin.sum_univ_three]; linarith
  --> this : ((∫ (x : X 3), (∑ k, D (ek 0 k) u x * (D (ee k) F (x 0) * u x + F (x 0) * D (ek 0 k) u x)) / 2 + ((U (x 0) + I) * F (x 0) + C - m (x 0)) * u x ^ 2) + ∫ (x : X 3), F (x 0) * ((∑ k, D (ek 1 k) u x ^ 2 + ∑ k, D (ek 2 k) u x ^ 2) / 2 + (VR x - I) * u x ^ 2)) + M0 m (sw 0 0 u) ≤ C * NN u + BB u (mu F u)
  rw [sw00] at this; /-> this : … + M0 m u ≤ C * NN u + BB u (mu F u) -/ linarith
def Bd (u : ℕ → WF) := (∀ n, Ts (u n)) ∧ ∃ M, ∀ n, HH (u n)≤M
def Nu (u : ℕ → WF) := Bd u ∧ ∀ v, Bd v → Tendsto (fun n => BB (u n) (v n)) atTop (𝓝 0)
lemma Ts.h (h : Ts u) : HI volume (fun x => (∑ i, ∑ k, D (ek i k) u x^2)+u x^2) (HH u) := by
  simpa only [Fin.sum_univ_three,HH] using (((h.kk 0).add (h.kk 1)).add (h.kk 2)).add h.n
lemma sq2 (a b : ℝ) : (a+b)^2≤2*a^2+2*b^2 := by nlinarith [sq_nonneg (a-b)]
lemma Bd.lin {u v} (h : Bd u) (g : Bd v) (a b) : Bd fun n => lc a b (u n) (v n) := by
  obtain ⟨h,M,m⟩ := h; obtain ⟨g,L,l⟩ := g
  --> h : ∀ (n : ℕ), Ts (u n);  M : ℝ;  m : ∀ (n : ℕ), HH (u n) ≤ M;  g : ∀ (n : ℕ), Ts (v n);  L : ℝ
  --> l : ∀ (n : ℕ), HH (v n) ≤ L
  refine ⟨fun n => (h n).lin (g n) a b,2*a^2*M+2*b^2*L,fun n => ?_⟩
  --> n : ℕ  ⊢ HH ((fun n => lc a b (u n) (v n)) n) ≤ 2 * a ^ 2 * M + 2 * b ^ 2 * L
  refine (((h n).lin (g n) a b).h.le (((h n).h.mul (2*a^2)).add ((g n).h.mul (2*b^2))) fun x => ?_).trans (by grw [m n,l n])
  --> x : X 3
  --> ⊢ ∑ i, ∑ k, D (ek i k) (lc a b (u n) (v n)) x ^ 2 + lc a b (u n) (v n) x ^ 2 ≤ 2 * a ^ 2 * (∑ i, ∑ k, D (ek i k) (u n) x ^ 2 + u n x ^ 2) + 2 * b ^ 2 * (∑ i, ∑ k, D (ek i k) (v n) x ^ 2 + v n x ^ 2)
  simp only [Dlc (h n).s (g n).s,lc]
  --> ⊢ ∑ x_1, ∑ x_2, (a * D (ek x_1 x_2) (u n) x + b * D (ek x_1 x_2) (v n) x) ^ 2 + (a * u n x + b * v n x) ^ 2 ≤ …
  refine (add_le_add (Finset.sum_le_sum fun i _ => Finset.sum_le_sum fun k _ => sq2 _ _) (sq2 _ _)).trans_eq ?_
  --> ⊢ ∑ i, ∑ i_1, (2 * (a * D (ek i i_1) (u n) x) ^ 2 + 2 * (b * D (ek i i_1) (v n) x) ^ 2) + (2 * (a * u n x) ^ 2 + 2 * (b * v n x) ^ 2) = …
  simp only [Fin.sum_univ_three]; ring
lemma Bd.swp {u} (h : Bd u) (i j) : Bd fun n => sw i j (u n) := by
  obtain ⟨h,M,m⟩ := h
  --> h : ∀ (n : ℕ), Ts (u n);  M : ℝ;  m : ∀ (n : ℕ), HH (u n) ≤ M
  refine ⟨fun n => (h n).swp i j,M,fun n => le_of_eq_of_le ?_ (m n)⟩
  --> n : ℕ  ⊢ HH ((fun n => sw i j (u n)) n) = HH (u n)
  rw [← (h n).h.2,← isw i j,← ((h n).swp i j).h.2]; congr 1; ext x
  --> x : X 3
  --> ⊢ (fun x => ∑ i_1, ∑ k, D (ek i_1 k) (sw i j (u n)) x ^ 2 + sw i j (u n) x ^ 2) x = sw i j (fun x => ∑ i, ∑ k, D (ek i k) (u n) x ^ 2 + u n x ^ 2) x
  simp only [Dsw (h n),sw]
  --> ⊢ ∑ x_1, ∑ x_2, D (ek ((Equiv.swap i j) x_1) x_2) (u n) (x ∘ ⇑(Equiv.swap i j)) ^ 2 + u n (x ∘ ⇑(Equiv.swap i j)) ^ 2 = ∑ i_1, ∑ k, D (ek i_1 k) (u n) (x ∘ ⇑(Equiv.swap i j)) ^ 2 + u n (x ∘ ⇑(Equiv.swap i j)) ^ 2
  rw [Equiv.sum_comp (Equiv.swap i j) fun l => ∑ k, D (ek l k) (u n) (x ∘ Equiv.swap i j)^2]
lemma Bd.mul {u F} (h : Bd u) (f : Mult F) : Bd fun n => mu F (u n) := by
  obtain ⟨h,M,m⟩ := h; obtain ⟨f,_,L,l⟩ := f
  --> h : ∀ (n : ℕ), Ts (u n);  M : ℝ;  m : ∀ (n : ℕ), HH (u n) ≤ M;  f : Sm F
  --> left✝ : ∀ (x : Space), 0 ≤ F x;  L : ℝ;  l : ∀ (x : Space), F x ^ 2 + ∑ k, D (ee k) F x ^ 2 ≤ L
  have L0 : 0≤L := le_trans (by positivity) (l 0)
  have t (n) : Ts (mu F (u n)) := (h n).mul (sm0 f)
  refine ⟨t,2*L*M,fun n => ((t n).h.le ((h n).h.mul (2*L)) fun x => ?_).trans (by grw [m n])⟩
  --> n : ℕ;  x : X 3
  --> ⊢ ∑ i, ∑ k, D (ek i k) (mu F (u n)) x ^ 2 + mu F (u n) x ^ 2 ≤ 2 * L * (∑ i, ∑ k, D (ek i k) (u n) x ^ 2 + u n x ^ 2)
  grw [← l (x 0)]
  --> ⊢ … ≤ 2 * (F (x 0) ^ 2 + ∑ k, D (ee k) F (x 0) ^ 2) * …
  simp only [Dmu f (h n),mu]
  --> ⊢ ∑ x_1, ∑ x_2, ((if x_1 = 0 then 1 else 0) * D (ee x_2) F (x 0) * u n x + F (x 0) * D (ek x_1 x_2) (u n) x) ^ 2 + (F (x 0) * u n x) ^ 2 ≤ …
  refine (add_le_add (Finset.sum_le_sum fun i _ => Finset.sum_le_sum fun k _ => sq2 _ _) le_rfl).trans ?_
  --> ⊢ ∑ i, ∑ i_1, (2 * ((if i = 0 then 1 else 0) * D (ee i_1) F (x 0) * u n x) ^ 2 + 2 * (F (x 0) * D (ek i i_1) (u n) x) ^ 2) + (F (x 0) * u n x) ^ 2 ≤ …
  have : 0≤2*(∑ k, D (ee k) F (x 0)^2)*(∑ i, ∑ k, D (ek i k) (u n) x^2)+(F (x 0)*u n x)^2 := by positivity
  simp [Fin.sum_univ_three] at this ⊢; /-> this : 0 ≤ 2 * (D (ee 0) F (x 0) ^ 2 + D (ee 1) F (x 0) ^ 2 + D (ee 2) F (x 0) ^ 2) * (D (ek 0 0) (u n) x ^ 2 + D (ek 0 1) (u n) x ^ 2 + D (ek 0 2) (u n) x ^ 2 + (D (ek 1 0) (u n) x ^ 2 + D (ek 1 1) (u n) x ^ 2 + D (ek 1 2) (u n) x ^ 2) + (D (ek 2 0) (u n) x ^ 2 + D (ek 2 1) (u n) x ^ 2 + D (ek 2 2) (u n) x ^ 2)) + (F (x 0) * u n x) ^ 2  ⊢ (long) -/ linarith
lemma Nu.lin {u v} (h : Nu u) (g : Nu v) (a b) : Nu fun n => lc a b (u n) (v n) :=
  ⟨h.1.lin g.1 a b,fun w f => by simpa [Bl (h.1.1 _) (g.1.1 _) (f.1 _)] using ((h.2 w f).const_mul a).add ((g.2 w f).const_mul b)⟩
lemma Nu.swp {u} (h : Nu u) (i j) : Nu fun n => sw i j (u n) :=
  ⟨h.1.swp i j,fun w f => (h.2 _ (f.swp i j)).congr fun n => by rw [← Bsw (h.1.1 n) ((f.1 n).swp i j) i j,sw2]⟩
lemma minNu {u : ℕ → WF} (s : ∀ n, SS.IsState (u n)) (e : ∀ n : ℕ, SS.energy (u n)≤E0+1/(n+1)) : Nu u := by
  have t (n) := stT (s n)
  --> t : ∀ (n : ℕ), Ts (u n)
  have b (n) : BB (u n) (u n)≤1/(n+1) := by linarith [stE (s n),e n]
  refine ⟨⟨t,4*LL+4,fun n => ?_⟩,fun v f => ?_⟩
  --> n : ℕ  ⊢ HH (u n) ≤ 4 * LL + 4
  · have a := (Bb (t n)).1
    --> a : HH (u n) / 4 - LL * NN (u n) ≤ BB (u n) (u n)
    have : (1:ℝ)/(n+1)≤1 := div_le_one_of_le₀ (by simp) (by positivity)
    rw [stN (s n)] at a; /-> a : HH (u n) / 4 - LL * 1 ≤ BB (u n) (u n) -/ linarith [b n]
  --> v : ℕ → X 3 → ℝ;  f : Bd v  ⊢ Tendsto (fun n => BB (u n) (v n)) atTop (𝓝 0)
  obtain ⟨g,M,m⟩ := f.lin (f.swp 0 1) 1 (-1)
  --> g : ∀ (n : ℕ), Ts ((fun n => lc 1 (-1) (v n) (sw 0 1 (v n))) n);  M : ℝ
  --> m : ∀ (n : ℕ), HH ((fun n => lc 1 (-1) (v n) (sw 0 1 (v n))) n) ≤ M
  refine squeeze_zero_norm (a:=fun n : ℕ => √(1/(n+1)*(LL*M))) (fun n => Real.abs_le_sqrt ?_) (by simpa only [zero_mul,Real.sqrt_zero] using (tendsto_one_div_add_atTop_nhds_zero_nat.mul_const (LL*M)).sqrt)
  --> n : ℕ  ⊢ BB (u n) (v n) ^ 2 ≤ 1 / (↑n + 1) * (LL * M)
  have p : Pauli 2 (u n) := (s n).2.2.1
  have x : sw 0 1 (u n)=lc (-1) 0 (u n) (u n) := by ext x; /-> x : X 3  ⊢ sw 0 1 (u n) x = lc (-1) 0 (u n) (u n) x -/ simp [pau.1 p x,lc]
  have y := Bsw (t n) (f.1 n) 0 1
  --> y : BB (sw 0 1 (u n)) (sw 0 1 (v n)) = BB (u n) (v n)
  rw [x,Bl (t n) (t n) ((f.1 n).swp 0 1)] at y
  --> y : -1 * BB (u n) (sw 0 1 (v n)) + 0 * BB (u n) (sw 0 1 (v n)) = BB (u n) (v n)
  have z : BB (u n) (lc 1 (-1) (v n) (sw 0 1 (v n)))=2*BB (u n) (v n) := by
    rw [Bs,Bl (f.1 n) ((f.1 n).swp 0 1) (t n),Bs _ (u n),Bs _ (u n)]; /-> ⊢ 1 * BB (u n) (v n) + -1 * BB (u n) (sw 0 1 (v n)) = 2 * BB (u n) (v n) -/ linarith
  have q := asP (v n)
  --> q : Pauli 2 (lc 1 (-1) (v n) (sw 0 1 (v n)))
  specialize g n; specialize m n; dsimp only at g m
  --> m : HH (lc 1 (-1) (v n) (sw 0 1 (v n))) ≤ M;  g : Ts (lc 1 (-1) (v n) (sw 0 1 (v n)))
  generalize lc 1 (-1) (v n) (sw 0 1 (v n))=w at *
  --> w : X 3 → ℝ;  m : HH w ≤ M;  g : Ts w;  z : BB (u n) w = 2 * BB (u n) (v n);  q : Pauli 2 w
  have d := discrim_le_zero (a:=BB (u n) (u n)) (b:=2*BB (u n) w) (c:=BB w w) fun r => by
    --> r : ℝ  ⊢ 0 ≤ BB (u n) (u n) * (r * r) + 2 * BB (u n) w * r + BB w w
    have := Bpos ((t n).lin g r 1) fun i j a b x => by simp only [lc,p i j a b x,q i j a b x]; /-> i j : Fin 3;  a : i ≠ j;  b : ↑i < 2 ↔ ↑j < 2;  x : Fin 3 → Space  ⊢ r * -u n x + 1 * -w x = -(r * u n x + 1 * w x) -/ ring
    --> this : 0 ≤ BB (lc r 1 (u n) w) (lc r 1 (u n) w)
    rw [Bq (t n) g] at this; /-> this : 0 ≤ r ^ 2 * BB (u n) (u n) + 2 * r * 1 * BB (u n) w + 1 ^ 2 * BB w w -/ linarith
  --> d : discrim (BB (u n) (u n)) (2 * BB (u n) w) (BB w w) ≤ 0
  have := mul_le_mul (b n) ((Bb g).2.trans (mul_le_mul_of_nonneg_left m LL0.le)) (Bpos g q) (by positivity)
  --> this : BB (u n) (u n) * BB w w ≤ 1 / (↑n + 1) * (LL * M)
  rw [discrim,z] at d; /-> d : (2 * (2 * BB (u n) (v n))) ^ 2 - 4 * BB (u n) (u n) * BB w w ≤ 0 -/ linarith [sq_nonneg (BB (u n) (v n))]
lemma Nu.ch {u I C m} (h : Nu u) (o : OB I C m) (mc : Continuous m) (c : ∀ n, Ch I (u n)) : ∀ᶠ n in atTop, M0 m (u n)≤C*NN (u n)+0.001 := by
  obtain ⟨F,f,l⟩ := chan o mc
  --> F : Space → ℝ;  f : Mult F;  l : ∀ (u : X 3 → ℝ), Ts u → Ch I u → M0 m u ≤ C * NN u + BB u (mu F u)
  filter_upwards [(h.2 _ (h.1.mul f)).eventually_lt_const (show (0:ℝ)<0.001 by norm_num)] with n a
  --> n : ℕ;  a : BB (u n) (mu F (u n)) < 1e-3
  linarith [l _ (h.1.1 n) (c n)]
lemma spin (h : Ts u) (p : Pauli 2 u) {m} (c : Continuous m) : mean (spinSum 2 m) u=2*M0 m u-M0 m (sw 0 2 u) := by
  have : M0 m (sw 0 1 u)=M0 m u := by simp [M0,mean,pau.1 p]
  refine ((((h.mi c 0).add (h.mi c 1)).add ((h.mi c 2).mul (-1))).eq fun x => ?_).trans (by rw [this,sw00]; /-> ⊢ M0 m u + M0 m u + -1 * M0 m (sw 0 2 u) = 2 * M0 m u - M0 m (sw 0 2 u) -/ ring)
  --> x : X 3  ⊢ spinSum 2 m x * u x ^ 2 = m (x 0) * u x ^ 2 + m (x 1) * u x ^ 2 + -1 * (m (x 2) * u x ^ 2)
  simp [spinSum,Fin.sum_univ_three]; /-> ⊢ (m (x 0) + m (x 1) + -m (x 2)) * u x ^ 2 = m (x 0) * u x ^ 2 + m (x 1) * u x ^ 2 + -(m (x 2) * u x ^ 2) -/ ring
lemma M00 {m : Space → ℝ} (p : ∀ x, 0≤ m x) (u) : 0≤M0 m u := integral_nonneg fun _ => mul_nonneg (p _) (sq_nonneg _)
def GS (m : Space → ℝ) := {a : ℝ | ∃ ε>0, ∀ u, SS.IsState u → SS.energy u≤E0+ε → a≤ mean (spinSum 2 m) u}
lemma lower {C m} (o : OB 71.99 C m) (c : Continuous m) (p : ∀ x, 0≤ m x) : -C-0.01 ∈ GS m := by
  by_contra h
  --> h : -C - 1e-2 ∉ GS m  ⊢ False
  simp only [GS,Set.mem_setOf_eq] at h; push Not at h
  --> h : ∀ ε > 0, ∃ u, SS.IsState u ∧ SS.energy u ≤ E0 + ε ∧ mean (spinSum 2 m) u < -C - 1e-2
  choose u s e l using fun n : ℕ => h (1/(n+1)) (by positivity)
  --> u : ℕ → (Fin 3 → Space) → ℝ;  s : ∀ (n : ℕ), SS.IsState (u n)
  --> e : ∀ (n : ℕ), SS.energy (u n) ≤ E0 + 1 / (↑n + 1)
  --> l : ∀ (n : ℕ), mean (spinSum 2 m) (u n) < -C - 1e-2
  obtain ⟨n,a⟩ := (((minNu s e).swp 0 2).ch o c fun n x => ionT (((stT (s n)).swp 0 2).rest x) fun y z => by
    --> n : ℕ;  x y z : Space  ⊢ sw 0 2 (u n) (cn x ![z, y]) = -sw 0 2 (u n) (cn x ![y, z])
    simpa [sw] using pau3 (s n).2.2.1 z y x).exists
  --> n : ℕ;  a : M0 m (sw 0 2 (u n)) ≤ C * NN (sw 0 2 (u n)) + 1e-3
  rw [Nsw,stN (s n)] at a
  --> a : M0 m (sw 0 2 (u n)) ≤ C * 1 + 1e-3
  linarith [l n,spin (stT (s n)) (s n).2.2.1 c,M00 p (u n)]
lemma exS : ∃ u, SS.IsState u := by
  let x : X 3 := ![0,ee 0,0]
  have d : 0<dist (x ∘ Equiv.swap 0 1) x := dist_pos.2 fun h => by simpa [x,ee] using congrFun h 0
  let b : ContDiffBump x := ⟨_,_,half_pos d,half_lt_self d⟩
  have B : Ts b := ⟨b.contDiff,b.hasCompactSupport⟩
  have h := B.lin (B.swp 0 1) 1 (-1)
  --> h : Ts (lc 1 (-1) (↑b) (sw 0 1 ↑b))
  refine (nrm h (asP _) (integral_pos_of_integrable_nonneg_nonzero (x:=x) (h.s.continuous.pow 2) h.n.1 (fun x => sq_nonneg _) ?_)).imp fun _ h => h.1
  --> ⊢ lc 1 (-1) (↑b) (sw 0 1 ↑b) x ^ 2 ≠ 0
  simp only [lc,sw,b.zero_of_le_dist (x:=x ∘ Equiv.swap 0 1) le_rfl,b.one_of_mem_closedBall (Metric.mem_closedBall_self b.rIn_pos.le)]; /-> ⊢ (1 * 1 + -1 * 0) ^ 2 ≠ 0 -/ norm_num
lemma doub (h : Ts u) (e : ∀ x, sw 0 2 u x=u x-sw 1 2 u x) {m} (c : Continuous m) : M0 m (lc 1 1 u (sw 1 2 u))=4*M0 m u-M0 m (sw 0 2 u) := by
  have : M0 m (sw 1 2 u)=M0 m u := isw 1 2 fun x => m (x 0)*u x^2
  refine (((((h.mi c 0).add ((h.swp 1 2).mi c 0)).mul 2).add (((h.swp 0 2).mi c 0).mul (-1))).eq fun x => ?_).trans (by simp only [this,sw00]; /-> ⊢ 2 * (M0 m u + M0 m u) + -1 * M0 m (sw 0 2 u) = 4 * M0 m u - M0 m (sw 0 2 u) -/ ring)
  --> x : X 3
  --> ⊢ (fun x => m (x 0)) x * lc 1 1 u (sw 1 2 u) x ^ 2 = 2 * (m (x 0) * u x ^ 2 + m (x 0) * sw 1 2 u x ^ 2) + -1 * (m (x 0) * sw 0 2 u x ^ 2)
  simp only [lc,e]; /-> ⊢ m (x 0) * (1 * u x + 1 * sw 1 2 u x) ^ 2 = … + -1 * (m (x 0) * (u x - sw 1 2 u x) ^ 2) -/ ring
lemma upper {C m} (C0 : 0≤C) (o : OB (-0.01) C m) (c : Continuous m) (p : ∀ x, 0≤ m x) : ∀ a ∈ GS m, a≤1.5*C+0.01 := by
  rintro a ⟨ε,e0,H⟩
  --> a ε : ℝ;  e0 : ε > 0
  --> H : ∀ (u : (Fin 3 → Space) → ℝ), SS.IsState u → SS.energy u ≤ E0 + ε → a ≤ mean (spinSum 2 m) u
  have (n : ℕ) : ∃ u, SS.IsState u ∧ SS.energy u≤E0+1/(n+1) := by
    obtain ⟨_,⟨u,s,rfl⟩,l⟩ := Real.lt_sInf_add_pos (Set.Nonempty.image SS.energy (s:={u | SS.IsState u}) exS) (show (0:ℝ)<1/(n+1) by positivity)
    --> u : (Fin 3 → Space) → ℝ;  s : u ∈ {u | SS.IsState u}
    --> l : SS.energy u < sInf (SS.energy '' {u | SS.IsState u}) + 1 / (↑n + 1)
    exact ⟨u,s,l.le⟩
  choose u s e using this
  --> u : ℕ → (Fin 3 → Space) → ℝ;  s : ∀ (n : ℕ), SS.IsState (u n)
  --> e : ∀ (n : ℕ), SS.energy (u n) ≤ E0 + 1 / (↑n + 1)
  have h := minNu s e
  --> h : Nu u
  have P (n) := pau3 (s n).2.2.1
  --> P : ∀ (n : ℕ) (a b c : Space), u n ![b, a, c] = -u n ![a, b, c]
  let q n := lc (1/3) (-1/3) (u n) (lc 1 1 (sw 0 2 (u n)) (sw 1 2 (u n)))
  let d n := lc 1 (-1) (u n) (q n)
  have Q : Nu q := h.lin ((h.swp 0 2).lin (h.swp 1 2) _ _) _ _
  have R : Nu d := h.lin Q _ _
  have S := R.lin (R.swp 1 2) 1 1
  --> S : Nu fun n => lc 1 1 (d n) (sw 1 2 (d n))
  have e4 : 0<ε/4 := by positivity
  obtain ⟨n,a1,a2,a3,a4⟩ := ((Q.ch o c fun n x => ionS ((Q.1.1 n).rest x)).and ((S.ch o c fun n x => ionS ((S.1.1 n).rest x)).and (((Q.2 _ Q.1).eventually_lt_const e4).and ((R.2 _ R.1).eventually_lt_const e4)))).exists
  --> n : ℕ;  a1 : M0 m (q n) ≤ C * NN (q n) + 1e-3
  --> a2 : M0 m (lc 1 1 (d n) (sw 1 2 (d n))) ≤ C * NN (lc 1 1 (d n) (sw 1 2 (d n))) + 1e-3
  --> a3 : BB (q n) (q n) < ε / 4;  a4 : BB (d n) (d n) < ε / 4
  have sy (x) : sw 0 1 (q n) x= -q n x ∧ sw 0 1 (d n) x= -d n x ∧ sw 0 2 (q n) x= -q n x ∧ sw 0 2 (d n) x=d n x-sw 1 2 (d n) x := by
    have a := P n (x 0) (x 1) (x 2); have b := P n (x 0) (x 2) (x 1); have c := P n (x 1) (x 2) (x 0)
    --> H : ∀ (u : (Fin 3 → Space) → ℝ), SS.IsState u → SS.energy u ≤ E0 + ε → a✝ ≤ mean (spinSum 2 m) u
    --> a : u n ![x 1, x 0, x 2] = -u n ![x 0, x 1, x 2];  b : u n ![x 2, x 0, x 1] = -u n ![x 0, x 2, x 1]
    --> c : u n ![x 2, x 1, x 0] = -u n ![x 1, x 2, x 0]
    simp only [d,q,lc,sw,s01,s02,s12,Matrix.cons_val,a,b,c,eta3]
    refine ⟨?_,?_,?_,?_⟩ <;> ring
  have fin (v : WF) (t : Ts v) (p : Pauli 2 v) (n : 1/4≤NN v) (b : BB v v<ε/4) (l : 2*M0 m v-M0 m (sw 0 2 v)≤1.5*C*NN v+0.001) : a≤1.5*C+0.01 := by
    have n0 : 0<NN v := by linarith
    obtain ⟨w,s,e,f⟩ := nrm t p n0
    --> w : (Fin 3 → Space) → ℝ;  s : SS.IsState w;  e : BB w w = BB v v / NN v
    --> f : ∀ (f : (Fin 3 → Space) → ℝ), mean f w = mean f v / NN v
    have : BB v v/NN v≤ε := by rw [div_le_iff₀ n0]; /-> ⊢ BB v v ≤ ε * NN v -/ nlinarith only [b,n,e0]
    refine (H w s (by linarith [stE s])).trans ?_
    --> ⊢ mean (spinSum 2 m) w ≤ 1.5 * C + 1e-2
    rw [f,div_le_iff₀ n0,spin t p c]; /-> ⊢ 2 * M0 m v - M0 m (sw 0 2 v) ≤ (1.5 * C + 1e-2) * NN v -/ linarith
  have := (h.1.1 n).n.le (((Q.1.1 n).n.mul 2).add ((R.1.1 n).n.mul 2)) fun x => le_of_eq_of_le (by simp [d,lc]) (sq2 _ _)
  --> this : NN (u n) ≤ 2 * NN (q n) + 2 * NN (d n)
  rw [stN (s n)] at this
  --> this : 1 ≤ 2 * NN (q n) + 2 * NN (d n)
  rcases le_total (1/4) (NN (q n)) with l|l
  --> l : 1 / 4 ≤ NN (q n)
  · refine fin _ (Q.1.1 n) (pau.2 fun x => (sy x).1) l a3 ?_
    --> ⊢ 2 * M0 m (q n) - M0 m (sw 0 2 (q n)) ≤ 1.5 * C * NN (q n) + 1e-3
    have : M0 m (sw 0 2 (q n))=M0 m (q n) := by simp [M0,mean,(sy _).2.2.1]
    linarith [mul_nonneg C0 (NN0 (q n))]
  --> l : NN (q n) ≤ 1 / 4
  · refine fin _ (R.1.1 n) (pau.2 fun x => (sy x).2.1) (by linarith) a4 ?_
    --> ⊢ 2 * M0 m (d n) - M0 m (sw 0 2 (d n)) ≤ 1.5 * C * NN (d n) + 1e-3
    have x := doub (R.1.1 n) (fun x => (sy x).2.2.2) c
    --> x : M0 m (lc 1 1 (d n) (sw 1 2 (d n))) = 4 * M0 m (d n) - M0 m (sw 0 2 (d n))
    have y := doub (R.1.1 n) (fun x => (sy x).2.2.2) (m:=fun _ => 1) continuous_const
    --> y : M0 (fun x => 1) (lc 1 1 (d n) (sw 1 2 (d n))) = 4 * M0 (fun x => 1) (d n) - M0 (fun x => 1) (sw 0 2 (d n))
    have z (v) : M0 (fun _ => 1) v=NN v := by simp [M0,mean,NN]
    --> z : ∀ (v : X 3 → ℝ), M0 (fun x => 1) v = NN v
    simp only [z,Nsw] at y
    --> y : NN (lc 1 1 (d n) (sw 1 2 (d n))) = 4 * NN (d n) - NN (d n)
    rw [x,y] at a2; /-> a2 : 4 * M0 m (d n) - M0 m (sw 0 2 (d n)) ≤ C * (4 * NN (d n) - NN (d n)) + 1e-3 -/ linarith [M00 p (sw 0 2 (d n))]
lemma both {S T : ℝ} (s0 : 0≤S) (s : ∀ᶠ a in 𝓝[>] (0:ℝ), OB (-0.01) S fun x => spike a ‖x-cA‖) (t : ∀ᶠ a in 𝓝[>] (0:ℝ), OB 71.99 T fun x => spike a ‖x-cA‖) : -T-0.01≤quantity ∧ quantity≤1.5*S+0.01 := by
  let f a := sSup (GS fun x => spike a ‖x-cA‖)
  have : ∀ᶠ a in 𝓝[>] (0:ℝ), -T-0.01≤f a ∧ f a≤1.5*S+0.01 := by
    filter_upwards [s,t,self_mem_nhdsWithin] with a s t (ha : 0<a)
    --> a : ℝ;  s : OB (-1e-2) S fun x => spike a ‖x - cA‖;  t : OB 71.99 T fun x => spike a ‖x - cA‖
    --> ha : 0 < a
    have c : Continuous fun x => spike a ‖x-cA‖ := by unfold spike; fun_prop (disch:=intros; positivity)
    have p (x) : 0≤ spike a ‖x-cA‖ := by unfold spike; /-> ⊢ 0 ≤ 3 * a ^ 2 / (4 * Real.pi * √(‖x - cA‖ ^ 2 + a ^ 2) ^ 5) -/ positivity
    exact ⟨le_csSup ⟨_,upper s0 s c p⟩ (lower t c p),csSup_le ⟨_,lower t c p⟩ (upper s0 s c p)⟩
  obtain ⟨l,u⟩ := eventually_and.1 this
  --> l : ∀ᶠ (x : ℝ) in 𝓝[>] 0, -T - 1e-2 ≤ f x;  u : ∀ᶠ (x : ℝ) in 𝓝[>] 0, f x ≤ 1.5 * S + 1e-2
  rw [show quantity=liminf f (𝓝[>] 0) from rfl]
  --> ⊢ -T - 1e-2 ≤ liminf f (𝓝[>] 0) ∧ liminf f (𝓝[>] 0) ≤ 1.5 * S + 1e-2
  exact ⟨le_liminf_of_le (isCoboundedUnder_ge_of_eventually_le _ u) l,liminf_le_of_frequently_le u.frequently ⟨_,l⟩⟩
end
open Finset in
lemma grid (n : ℕ) (c : ℕ → ℝ) (h : ∀ j : ℕ, j<4096 → 0≤∑ k ∈ range n, Numerics.low k ((∑ i ∈ range n, c i*Numerics.bi i k*((j:ℝ)/(4095999/1000))^(i-k))/(4095999/1000)^k)) (z : ℝ) (a : 0≤z) (b : z≤1) : 0≤∑ i ∈ range n, c i*z^i := by
  have l := Nat.floor_le (show 0≤(4095999/1000)*z by positivity)
  --> l : ↑⌊4095999 / 1000 * z⌋₊ ≤ 4095999 / 1000 * z
  have u := Nat.lt_floor_add_one ((4095999/1000)*z)
  --> u : 4095999 / 1000 * z < ↑⌊4095999 / 1000 * z⌋₊ + 1
  generalize ⌊(4095999/1000)*z⌋₊=j at *
  --> j : ℕ;  l : ↑j ≤ 4095999 / 1000 * z;  u : 4095999 / 1000 * z < ↑j + 1
  obtain ⟨t,t0,t1,e⟩ : ∃ t : ℝ, 0≤t ∧ t≤1 ∧ z=t/(4095999/1000)+j/(4095999/1000) := ⟨(4095999/1000)*z-j,by linarith,by linarith,by ring⟩
  have w (k x) : Numerics.low k x≤x*t^k := by
    unfold Numerics.low; split_ifs with e
    --> e : k = 0  ⊢ x ≤ x * t ^ k
    · simp [e]
    --> e : ¬k = 0  ⊢ min 0 x ≤ x * t ^ k
    nlinarith only [min_le_left 0 x,min_le_right 0 x,pow_nonneg t0 k,pow_le_one₀ t0 t1 (n:=k)]
  refine (h j (by exact_mod_cast (show (j:ℝ)<4096 by linarith))).trans ((sum_le_sum fun k _ => w k _).trans_eq ?_)
  --> ⊢ ∑ i ∈ range n, (∑ i_1 ∈ range n, c i_1 * Numerics.bi i_1 i * (↑j / (4095999 / 1000)) ^ (i_1 - i)) / (4095999 / 1000) ^ i * t ^ i = ∑ i ∈ range n, c i * z ^ i
  simp only [sum_div,sum_mul]; rw [sum_comm]
  --> ⊢ ∑ y ∈ range n, ∑ x ∈ range n, c y * Numerics.bi y x * (↑j / (4095999 / 1000)) ^ (y - x) / (4095999 / 1000) ^ x * t ^ x = ∑ i ∈ range n, c i * z ^ i
  refine sum_congr rfl fun i hi => ?_
  --> i : ℕ;  hi : i ∈ range n
  --> ⊢ ∑ x ∈ range n, c i * Numerics.bi i x * (↑j / (4095999 / 1000)) ^ (i - x) / (4095999 / 1000) ^ x * t ^ x = c i * z ^ i
  rw [← sum_subset (range_mono (show i+1≤n from mem_range.1 hi)) (fun k _ hk => by simp [Numerics.bi,Nat.choose_eq_zero_of_lt (show i<k by simpa using hk)]),e,add_pow,mul_sum]
  --> ⊢ ∑ x ∈ range (i + 1), … = ∑ i_1 ∈ range (i + 1), c i * ((t / (4095999 / 1000)) ^ i_1 * (↑j / (4095999 / 1000)) ^ (i - i_1) * ↑(i.choose i_1))
  exact sum_congr rfl fun k _ => by simp only [Numerics.bi,div_pow]; /-> k : ℕ;  x✝ : k ∈ range (i + 1)  ⊢ c i * ↑(i.choose k) * (↑j ^ (i - k) / (4095999 ^ (i - k) / 1000 ^ (i - k))) / (4095999 ^ k / 1000 ^ k) * t ^ k = c i * (t ^ k / (4095999 ^ k / 1000 ^ k) * (↑j ^ (i - k) / (4095999 ^ (i - k) / 1000 ^ (i - k))) * ↑(i.choose k)) -/ ring
def cPS : PL := [15917500001/5000000000, -31811354889/5000000000, 268343240801/1250000000, -2431405285943/156250000, 54101581661713/78125000… (a table of numbers)
def cGS : PL := [217503369207/2500000000, -48581883202961/1250000000, 4463292374037831/1250000000, -44437656081935681/312500000, 25377328076… (a table of numbers)
def cNS : PL := [31954828334303/5000000000, -69716175563709/62500000, 21385677198975167/250000000, -126676206519297131/39062500, 56421471205… (a table of numbers)
lemma ceS (f : Facts) : Cert (-1/100) (24571/10) cPS cGS cNS := by
  refine ⟨?_,?_,?_,?_,?_,by decide +kernel⟩
  · refine (congrArg PP (show _=([15917500001/5000000000, -31811354889/5000000000, 268343240801/1250000000, -2431405285943/156250000, 54101581661713/78125000, -171739374032119/9765625, 2776323456804834/9765625, -30761396414521504/9765625, 245291888994214112/9765625, -1455817800292198656/9765625, 6585276622813274624/9765625, -23085082015865387008/9765625, 12685705633118961664/1953125, … (the rest is mostly numbers)
def cPT : PL := [31835000001/10000000000, -994690381/156250000, 383950718079/1250000000, -41335575827/1953125, 16015041998897/19531250, -355… (a table of numbers)
def cGT : PL := [898118955567/10000000000, -265877440814679/5000000000, 5336996195289779/1250000000, -46743078897905077/312500000, 591783735… (a table of numbers)
def cNT : PL := [346207968071631/10000000000, -20112563775372499/5000000000, 3224095877560467/15625000, -370202158383612849/62500000, 209665… (a table of numbers)
lemma ceT (f : Facts) : Cert (7199/100) (7293/5) cPT cGT cNT := by
  refine ⟨?_,?_,?_,?_,?_,by decide +kernel⟩
  · refine (congrArg PP (show _=([31835000001/10000000000, -994690381/156250000, 383950718079/1250000000, -41335575827/1953125, 16015041998897/19531250, -355628104883783/19531250, 2529477807453484/9765625, -24754024172075024/9765625, 174617933858383136/9765625, -916682226580592768/9765625, 3661619632830946304/9765625, -11299488214279610368/9765625, 5440415821069246464/1953125, … (the rest is mostly numbers)
theorem main : Facts → Claim (-1458.61) ∧ ¬Claim (3685.67) := by
  intro f
  --> f : Facts
  have := both (S:=2457.1) (T:=1458.6) (by norm_num) (by convert certOB (ceS f) using 3 <;> norm_num) (by convert certOB (ceT f) using 3 <;> norm_num)
  --> this : -1458.6 - 1e-2 ≤ quantity ∧ quantity ≤ 1.5 * 2457.1 + 1e-2
  unfold Claim; /-> ⊢ -1458.61 ≤ quantity ∧ ¬3685.67 ≤ quantity -/ constructor <;> linarith [this.1,this.2]
```
